# Haldane chain with single-ion anisotropy: bounds proved in Lean

## Problem

I want a rigorous lower bound on the ground-state energy per site of the spin-1 Heisenberg antiferromagnetic chain with a single-ion anisotropy, the model of nickel chain compounds in the Haldane phase. The Hamiltonian is H = Σᵢ [Sᵢ·Sᵢ₊₁ + D (Sᵢᶻ)²] with D = 0.2, in units of the exchange, on a ring in the limit of many sites. The known value, from my own DMRG calculation on the infinite chain, is -1.27332130527.

Please use the renormalization-group relaxation of Kull, Schuch, Dive and Navascués, in which coarse-graining maps, such as those of a matrix product state, compress the conditions that the density matrices of longer and longer blocks agree with one another. I want the tightest bound that this approach can give.

## Result

The exact value is between -1.2733213052688928145410230032381 and -1.2733213052688928145410229989799. The bounds differ by 3.3e-27 of the size of the lower one. The known value quoted above is only approximate. The proof may go beyond the method asked for, which alone could give a much weaker bound.

## The claim in Lean 4

```lean
import Mathlib

open scoped Matrix

/-- Twice the size `S` of each spin. -/
abbrev twoS : ℕ := 2

/-- The single-ion anisotropy. -/
noncomputable def singleIon : ℝ := 0.2

/-- Operators on spins of size `S` at the sites `Λ`. A basis state gives `S + Sᶻ` at each site. -/
abbrev Operator (Λ : Type) := Matrix (Λ → Fin (twoS + 1)) (Λ → Fin (twoS + 1)) ℂ

/-- The raising operator of one spin. -/
noncomputable def raising : Matrix (Fin (twoS + 1)) (Fin (twoS + 1)) ℂ :=
  .of fun j k => if j.val = k.val + 1 then (√((k.val + 1) * (twoS - k.val : ℝ)) : ℝ) else 0

/-- The x, y and z components of one spin. -/
noncomputable def spinMatrix : Fin 3 → Matrix (Fin (twoS + 1)) (Fin (twoS + 1)) ℂ :=
  ![(1 / 2 : ℂ) • (raising + raisingᴴ), (-Complex.I / 2) • (raising - raisingᴴ),
    Matrix.diagonal fun k => (k.val - twoS / 2 : ℂ)]

/-- Component `a` of the spin at site `x`. -/
noncomputable def spin {Λ : Type} [Fintype Λ] [DecidableEq Λ] (a : Fin 3) (x : Λ) : Operator Λ :=
  .of fun s t => if ∀ y, y ≠ x → s y = t y then spinMatrix a (s x) (t x) else 0

/-- The scalar product of the spins at `x` and `y`. -/
noncomputable def exchange {Λ : Type} [Fintype Λ] [DecidableEq Λ] (x y : Λ) : Operator Λ :=
  ∑ a, spin a x * spin a y

/-- The Hamiltonian of a ring of `L` spins. -/
noncomputable def hamiltonian (L : ℕ) [NeZero L] : Operator (ZMod L) :=
  ∑ x, (exchange x (x + 1) + singleIon • (spin 2 x * spin 2 x))

/-- `ψ` is a normalised state, given by its amplitude on each basis state. -/
def IsState {B : Type} [Fintype B] (ψ : B → ℂ) : Prop :=
  ∑ s, ‖ψ s‖ ^ 2 = 1

/-- The mean of the operator `A` in the state `ψ`. -/
noncomputable def mean {B : Type} [Fintype B] (A : Matrix B B ℂ) (ψ : B → ℂ) : ℝ :=
  (star ψ ⬝ᵥ A *ᵥ ψ).re

/-- On every large enough ring, every state's energy per site is at least `bound`. -/
def Claim (bound : ℝ) : Prop :=
  ∀ᶠ L : ℕ in Filter.atTop, ∀ [NeZero L], ∀ ψ, IsState ψ →
    L * bound ≤ mean (hamiltonian L) ψ
```

## Numerical facts

These assertions were checked in ball arithmetic. The proof assumes them, as the proposition `Facts` about exact real numbers, with their definitions in the namespace `Numerics`. A body of `...` stands for an array in the certificate.

```python
# A certificate for the renormalization-group relaxation. See solver/README.md.
# Large matrices are stored in fixed point, as two 54-bit words, and are multiplied in Nat.
# Solution.lean proves a bound on the error of each such product. All energies are divided by S.
bits = 128
d = 3
D = 1 / 5
S = real(16)
lower = -1.273321305268892814541023003238
one = real(1)
zero = real(0)
u52 = 1 / real(2) ** 52
u53 = 1 / real(2) ** 53
u102 = 1 / real(2) ** 102
u106 = 1 / real(2) ** 106
u107 = 1 / real(2) ** 107
err1 = 5 / real(2) ** 52
err2 = 22 / real(2) ** 106

# ---- The bond term, after every second spin is rotated by pi about z.
def mz(s: Nat) -> Real:
    return real(s) - real(d - 1) / 2
def hop(s: Nat, t: Nat) -> Real:
    return sqrt(real((s + 1) * (d - 1 - s) * ((t + 1) * (d - 1 - t)))) / 2
@table(d, d, d, d)
def bond(s: Nat, t: Nat, p: Nat, u: Nat) -> Real:
    return ((mz(s) * mz(t) + D * (mz(t) * mz(t)) if s == p and t == u else 0) - (hop(p, t) if s == p + 1 and u == t + 1 else 0) - (hop(s, u) if p == s + 1 and t == u + 1 else 0)) / S

# ---- Fixed point. A scalar product takes one, two or three passes, as its tolerance requires.
# In the matrices, a low word counts only if bit 54 of the high word is set. That saves looking most of them up.
def val(x: Nat, y: Nat) -> Real:
    return real(x % 18014398509481984) * u53 + real(y % 18014398509481984) * u107 - one
def pass0(x: Nat, y: Nat) -> Nat:
    return (x // 134217728 % 134217728) * (y // 134217728 % 134217728) + ((x // 134217728 % 134217728) * (y % 134217728) + (x % 134217728) * (y // 134217728 % 134217728)) // 134217728
def pass1(x: Nat, xl: Nat, y: Nat, yl: Nat) -> Nat:
    a0 = x // 134217728 % 134217728
    a1 = x % 134217728
    a2 = xl // 134217728 % 134217728
    a3 = xl % 134217728
    b0 = y // 134217728 % 134217728
    b1 = y % 134217728
    b2 = yl // 134217728 % 134217728
    b3 = yl % 134217728
    return ((a0 * b1 + a1 * b0) % 134217728 * 134217728 + (a0 * b2 + a1 * b1 + a2 * b0) + (a0 * b3 + a1 * b2 + a2 * b1 + a3 * b0) // 134217728) // 16
def pass2(x: Nat, xl: Nat, y: Nat, yl: Nat) -> Nat:
    a0 = x // 134217728 % 134217728
    a1 = x % 134217728
    a2 = xl // 134217728 % 134217728
    a3 = xl % 134217728
    b0 = y // 134217728 % 134217728
    b1 = y % 134217728
    b2 = yl // 134217728 % 134217728
    b3 = yl % 134217728
    return ((a0 * b1 + a1 * b0) % 134217728 * 134217728 + (a0 * b2 + a1 * b1 + a2 * b0) + (a0 * b3 + a1 * b2 + a2 * b1 + a3 * b0) // 134217728) % 16 * 134217728 + (a0 * b3 + a1 * b2 + a2 * b1 + a3 * b0) % 134217728 + (a1 * b3 + a2 * b2 + a3 * b1) // 134217728
def len1(tol: Real, n: Nat) -> Nat:
    return n if tol < n * err1 else 0
def len2(tol: Real, n: Nat) -> Nat:
    return n if tol < n * err2 else 0
def comb(x: Nat, y: Nat, z: Nat, sums: Real, n: Nat) -> Real:
    return real(x) * u52 + real(y) * u102 + real(z // 134217728) * u106 - sums - n

# ---- Unpacking and rounding. The proof uses no property of these functions.
def blocks() -> Nat: ...
def width(b: Nat) -> Nat: ...
def leading(p: Nat) -> Nat: ...
def planes(p: Nat) -> Nat: ...
@table(64)
def two(k: Nat) -> Nat:
    return 2 ** k
@table(blocks())
def plane(b: Nat) -> Nat:
    return 0 if b == 0 else plane(b - 1) + width(b - 1)
def word(p: Nat, shift: Nat, base: Nat) -> Nat:
    w = width(p // 32)
    first = base - shift
    top = leading(p)
    return sum((planes(plane(p // 32) + first + j) // two(p % 32) if first + j < w else top // two(first + j - w)) % 2 * two(shift + first + j - base) for j in range(min(w + 7, base + 54 - shift) - first)) + (18014398509481984 - two(min(54, shift + w + 7 - base)) if top < 128 else 0)
def bisect(x: Real, found: Nat, low: Nat, k: Nat) -> Nat:
    return found if k == 0 else bisect(x, found if x < real(found + two(low + k - 1)) else found + two(low + k - 1), low, k - 1)
def minus(x: Real, high: Nat) -> Nat:
    y = (512 - x) / u53
    h = bisect(y, 0, 0, 63)
    return h % 18014398509481984 if high == 1 else bisect((y - h) * 18014398509481984, 0, 0, 54)
def lowword(y: Nat, z: Nat, low: Nat) -> Nat:
    return y % 562949953421312 * 32 + z // 134217728 * 2 + low
def highword(x: Nat, y: Nat, high: Nat, low: Nat, n: Nat) -> Nat:
    return (x % 18014398509481984 * 2 + y // 562949953421312 + high + low // 18014398509481984 + (n + 1) % 2 * 9007199254740992) % 18014398509481984

# ---- Charge sectors v of the coarse-grained space have m(v) states. Adding a spin s leads to sector
# nx(v, s), whose rows for that spin start at ar(v, s). Mirror-image sectors share the stored sector cs.
def nq() -> Nat: ...
def nc() -> Nat: ...
def rows() -> Nat: ...
def kmax() -> Nat: ...
def nmax() -> Nat: ...
def m(v: Nat) -> Nat: ...
def nx(v: Nat, s: Nat) -> Nat: ...
def pv(v: Nat, s: Nat) -> Nat: ...
def ar(v: Nat, s: Nat) -> Nat: ...
def cs(v: Nat) -> Nat: ...
def rs(r: Nat) -> Nat: ...
def r0(c: Nat) -> Nat: ...
def n1(c: Nat) -> Nat: ...
def kc(c: Nat) -> Nat: ...
assert 0 < S
assert all(nx(v, s) < nq() and pv(v, s) < nq() and pv(nx(v, s), s) == v and nx(pv(v, s), s) == v and ar(v, s) + m(v) <= rows() for v in range(nq()) for s in range(d))
assert all(s + t != p + u or nx(nx(v, s), t) == nx(nx(v, p), u) for v in range(nq()) for s in range(d) for t in range(d) for p in range(d) for u in range(d))
assert all(cs(v) < nc() and m(v) <= kc(cs(v)) for v in range(nq()))
assert all(r0(c) + n1(c) <= rows() and n1(c) <= 1000000 and kc(c) <= 1000000 for c in range(nc()))
assert all(sum(1 if ar(pv(v, s), s) <= r and r < ar(pv(v, s), s) + m(pv(v, s)) else 0 for s in range(d)) == (1 if r0(cs(v)) <= r and r < r0(cs(v)) + n1(cs(v)) else 0) for v in range(nq()) for r in range(rows()))

# ---- The coarse-graining map V = Q + Q E. Its first m columns are the matrix product state.
def qat(r: Nat) -> Nat: ...
def qshift(c: Nat, k: Nat) -> Nat: ...
def rv(r: Nat) -> Nat: ...
def rt(r: Nat) -> Nat: ...
@table(rows())
def ra(r: Nat) -> Nat:
    return r - ar(rv(r), rt(r))
def shared(c: Nat) -> Nat: ...
def sat(r: Nat) -> Nat: ...
def finer(c: Nat, k: Nat) -> Nat: ...
def qword(r: Nat, k: Nat, base: Nat) -> Nat:
    # Reflection relates the entries of the first `shared` columns in pairs, and each pair is stored once.
    x = ar(nx(rv(r), rt(r)), d - 1 - rt(r)) + k
    return word(sat(r) + k if x <= r else sat(x) + ra(r), qshift(rs(r), k) - max(finer(rs(r), k), finer(cs(rv(r)), ra(r))), base) if k < shared(rs(r)) else word(qat(r) + k - shared(rs(r)), qshift(rs(r), k), base)
def eat(c: Nat, k: Nat) -> Nat: ...
def ediag(c: Nat) -> Nat: ...
def eshift(c: Nat, k: Nat) -> Nat: ...
@table(rows(), kmax())
def Qh(r: Nat, k: Nat) -> Nat:
    return (qword(r, k, 54) if k < kc(rs(r)) else 0) + 9007199254740992
@table(rows(), kmax())
def Ql(r: Nat, k: Nat) -> Nat:
    return (qword(r, k, 0) if k < kc(rs(r)) else 0)
@table(nc() * kmax(), kmax())
def Eh(r: Nat, k: Nat) -> Nat:
    return (word(ediag(r // kmax()) + k if k == r % kmax() else eat(r // kmax(), r % kmax()) + k, (eshift(r // kmax(), r % kmax()) + eshift(r // kmax(), k)) // 8, 54) if k <= r % kmax() and r % kmax() < kc(r // kmax()) else 0) + 9007199254740992
@table(nc() * kmax(), kmax())
def El(r: Nat, k: Nat) -> Nat:
    return (word(ediag(r // kmax()) + k if k == r % kmax() else eat(r // kmax(), r % kmax()) + k, (eshift(r // kmax(), r % kmax()) + eshift(r // kmax(), k)) // 8, 0) if k <= r % kmax() and r % kmax() < kc(r // kmax()) else 0)
@table(rows(), kmax(), 2)
def Qminus(r: Nat, k: Nat, j: Nat) -> Nat:
    return (Qminus(r, k - 1, 0) % 18014398509481984 if 0 < k else 0) + 18014398509481984 - Ql(r, k) if j == 0 else ((Qminus(r, k - 1, 1) if 0 < k else 0) + 2 * 18014398509481984 + 9007199254740992 - 1 - Qh(r, k) + ((Qminus(r, k - 1, 0) % 18014398509481984 if 0 < k else 0) + 18014398509481984 - Ql(r, k)) // 18014398509481984) % 18014398509481984
@table(nc() * kmax(), 2)
def Eminus(r: Nat, j: Nat) -> Nat:
    return minus(sum(val(Eh(r, k), El(r, k)) for k in range(r % kmax() + 1)), j)
def ye(c: Nat, k: Nat) -> Nat: ...
def depth(r: Nat, k: Nat) -> Nat:
    return ye(cs(rv(r)), ra(r)) + ye(rs(r), k)
@table(rows(), kmax(), 3)
def Vs(r: Nat, k: Nat, j: Nat) -> Nat:
    x = rs(r) * kmax() + k
    n = k + 1 if k < kc(rs(r)) else 0
    return sum(pass0(Qh(r, i), Eh(x, i)) for i in range(n)) if j == 0 else sum(pass1(Qh(r, i), Ql(r, i), Eh(x, i), El(x, i)) for i in range(n)) if j == 1 else sum(pass2(Qh(r, i), Ql(r, i), Eh(x, i), El(x, i)) for i in range(n if 80 < depth(r, k) else 0))
def vlow(r: Nat, k: Nat) -> Nat:
    return lowword(Vs(r, k, 1), Vs(r, k, 2), Qminus(r, k, 0) % 18014398509481984 + Eminus(rs(r) * kmax() + k, 0) + Ql(r, k)) + (0 if 56 < depth(r, k) else 9007199254740992)
def vhigh(r: Nat, k: Nat) -> Nat:
    return highword(Vs(r, k, 0), Vs(r, k, 1), Qminus(r, k, 1) + Eminus(rs(r) * kmax() + k, 1) + Qh(r, k), vlow(r, k), k)
@table(rows() * kmax())
def Vl(p: Nat) -> Nat:
    r = p // kmax()
    k = p % kmax()
    return vlow(r, k) if 56 < depth(r, k) else 0
@table(rows() * kmax())
def Vh(p: Nat) -> Nat:
    r = p // kmax()
    k = p % kmax()
    return vhigh(r, k) % 18014398509481984 + (0 if Vl(p) % 18014398509481984 == 0 else 18014398509481984)
def V(r: Nat, k: Nat) -> Real:
    return val(Vh(r * kmax() + k), (Vl(r * kmax() + k) if 18014398509481984 <= Vh(r * kmax() + k) else 0))
@table(kmax(), rows())
def Wh(k: Nat, r: Nat) -> Nat:
    return Vh(r * kmax() + k)
@table(kmax(), rows())
def Wl(k: Nat, r: Nat) -> Nat:
    return Vl(r * kmax() + k)
def passWW(i0: Nat, i1: Nat, j0: Nat, j1: Nat) -> Nat:
    x = Wh(i0, i1)
    y = Wh(j0, j1)
    return pass1(x, (Wl(i0, i1) if 18014398509481984 <= x else 0), y, (Wl(j0, j1) if 18014398509481984 <= y else 0)) if 18014398509481984 <= x or 18014398509481984 <= y else (((x // 134217728 % 134217728) * (y % 134217728) + (x % 134217728) * (y // 134217728 % 134217728)) % 134217728 * 134217728 + (x % 134217728) * (y % 134217728)) // 16

# ---- V is a contraction. Entry (k, l) of a product may be wrong by yk(c, k) * yk(c, l), which dk pays for.
def dk(c: Nat, k: Nat) -> Real: ...
@table(nc(), kmax())
def yk(c: Nat, k: Nat) -> Real:
    return 1 / real(2) ** ye(c, k)
@table(nc(), kmax())
def Wsum(c: Nat, k: Nat) -> Real:
    return sum(V(r0(c) + i, k) for i in range(n1(c)))
def overlap(c: Nat, k: Nat, l: Nat) -> Real:
    o = r0(c)
    n = n1(c)
    tol = yk(c, k) * yk(c, l)
    return comb(sum(pass0(Wh(k, o + i), Wh(l, o + i)) for i in range(n)), sum(passWW(k, o + i, l, o + i) for i in range(len1(tol, n))), sum(pass2(Wh(k, o + i), (Wl(k, o + i) if 18014398509481984 <= Wh(k, o + i) else 0), Wh(l, o + i), (Wl(l, o + i) if 18014398509481984 <= Wh(l, o + i) else 0)) for i in range(len2(tol, n))), Wsum(c, k) + Wsum(c, l), n)
assert all(u52 <= yk(c, k) and 0 < dk(c, k) for c in range(nc()) for k in range(kc(c)))
assert all(sum(yk(cs(v), k) ** 2 / dk(cs(v), k) if v == q else 0 for v in range(nq()) for k in range(kc(cs(v)))) <= 1 for q in range(nq()))
assert all(psd(kc(2 * c + b), lambda k, l: (1 - dk(2 * c + b, k) if k == l else 0) - overlap(2 * c + b, k, l)) for c in range(nc() // 2) for b in range(2)) and nc() % 2 == 0

# ---- The upper bound. Y is the energy of the left half in the matrix product state, and U adds a site.
# Only the quadratic form of U matters, so it is stored as a triangle.
upper = -1.273321305268892814541022998980
def mc(c: Nat) -> Nat: ...
def yat(c: Nat, k: Nat) -> Nat: ...
def ydiag(c: Nat) -> Nat: ...
def yshift(c: Nat, k: Nat) -> Nat: ...
def yword(c: Nat, k: Nat, l: Nat, base: Nat) -> Nat:
    return word(ydiag(c) + k if k == l else yat(c, max(k, l)) + min(k, l), (yshift(c, k) + yshift(c, l)) // 8, base)
@table(nc(), kmax(), kmax())
def Y(c: Nat, k: Nat, l: Nat) -> Real:
    return val(yword(c, k, l, 54) + 9007199254740992, yword(c, k, l, 0)) if k < mc(c) and l < mc(c) else 0

# Overlaps between the rows of V for spin s and those for spin p. Row go(v, s, p) + k holds those of column k.
def ng() -> Nat: ...
def go(v: Nat, s: Nat, p: Nat) -> Nat: ...
def gk(g: Nat) -> Nat: ...
def gl(g: Nat) -> Nat: ...
def gn(g: Nat) -> Nat: ...
def ga(g: Nat) -> Nat: ...
def gb(g: Nat) -> Nat: ...
def gtol(g: Nat, l: Nat) -> Real:
    return yk(rs(ga(g)), gk(g)) * yk(rs(gb(g)), l)
@table(ng(), kmax(), 3)
def Gs(g: Nat, l: Nat, j: Nat) -> Nat:
    k = gk(g)
    a = ga(g)
    b = gb(g)
    n = gn(g)
    return (sum(pass0(Wh(k, a + i), Wh(l, b + i)) for i in range(n)) if j == 0 else sum(passWW(k, a + i, l, b + i) for i in range(len1(gtol(g, l), n))) if j == 1 else sum(pass2(Wh(k, a + i), (Wl(k, a + i) if 18014398509481984 <= Wh(k, a + i) else 0), Wh(l, b + i), (Wl(l, b + i) if 18014398509481984 <= Wh(l, b + i) else 0)) for i in range(len2(gtol(g, l), n)))) if l < gl(g) else 0
@table(nq(), d, kmax())
def Gsum(v: Nat, s: Nat, k: Nat) -> Real:
    return sum(V(ar(v, s) + i, k) for i in range(m(v)))
def gpass(v: Nat, s: Nat, p: Nat, k: Nat, l: Nat) -> Real:
    g = go(v, s, p) + k
    return comb(Gs(g, l, 0), Gs(g, l, 1), Gs(g, l, 2), Gsum(v, s, k) + Gsum(v, p, l), m(v))
def gram(v: Nat, s: Nat, p: Nat, k: Nat, l: Nat) -> Real:
    return gpass(v, s, p, k, l) if l < gl(go(v, s, p) + k) else gpass(v, p, s, l, k)
assert all(not (s <= p + 1 and p <= s + 1 and 0 < m(v)) or all(gk(go(v, s, p) + k) == k and gn(go(v, s, p) + k) == m(v) and ga(go(v, s, p) + k) == ar(v, s) and gb(go(v, s, p) + k) == ar(v, p) and rs(ar(v, s)) == cs(nx(v, s)) and rs(ar(v, p)) == cs(nx(v, p)) and all(l < gl(go(v, s, p) + k) or k < gl(go(v, p, s) + l) for l in range(m(nx(v, p)))) for k in range(m(nx(v, s)))) for v in range(nq()) for s in range(d) for p in range(d))
def grown(v: Nat, a: Nat, t: Nat, w: Nat, b: Nat, u: Nat) -> Real:
    return (Y(cs(v), a, b) + (d * dk(cs(v), a) if a == b else 0) if v == w and t == u else 0) + sum(bond(s, t, p, u) * gram(pv(v, s), s, p, a, b) if s + t == p + u and pv(v, s) == pv(w, p) and s <= p + 1 and p <= s + 1 and 0 < m(pv(v, s)) else 0 for s in range(d) for p in range(d))
dither = 1 + u107 / pi
def scaled(r: Nat, x: Nat) -> Real:
    return (grown(rv(r), ra(r), rt(r), rv(x), ra(x), rt(x)) + dither) * 9007199254740992
def coarse(r: Nat, x: Nat) -> Nat:
    return 106 - ye(cs(rv(r)), ra(r)) - ye(cs(rv(x)), ra(x))
@table(rows(), nmax())
def Bh(r: Nat, j: Nat) -> Nat:
    return bisect(scaled(r, r - j), 0, coarse(r, r - j) - 54, 54 - (coarse(r, r - j) - 54)) if j + r0(rs(r)) <= r else 0
@table(rows(), nmax())
def Bl(r: Nat, j: Nat) -> Nat:
    return bisect((scaled(r, r - j) - Bh(r, j)) * 18014398509481984, 0, coarse(r, r - j), 54 - coarse(r, r - j)) if j + r0(rs(r)) <= r and coarse(r, r - j) < 54 else 0
def uword(r: Nat, i: Nat, high: Nat) -> Nat:
    j = r - r0(rs(r)) - i
    return (Bh(r, 0) if high == 1 else Bl(r, 0)) if j == 0 else 2 * Bh(r, j) + 2 * Bl(r, j) // 18014398509481984 + 9007199254740992 if high == 1 else 2 * Bl(r, j)
@table(rows() * nmax())
def Hl(p: Nat) -> Nat:
    r = p // nmax()
    k = p % nmax()
    return uword(r, k, 0)
@table(rows() * nmax())
def Hh(p: Nat) -> Nat:
    r = p // nmax()
    k = p % nmax()
    return uword(r, k, 1) % 18014398509481984 + (0 if Hl(p) % 18014398509481984 == 0 else 18014398509481984)
def H(r: Nat, k: Nat) -> Real:
    return val(Hh(r * nmax() + k), (Hl(r * nmax() + k) if 18014398509481984 <= Hh(r * nmax() + k) else 0))
def passHW(i0: Nat, j0: Nat, j1: Nat) -> Nat:
    x = Hh(i0)
    y = Wh(j0, j1)
    return pass1(x, (Hl(i0) if 18014398509481984 <= x else 0), y, (Wl(j0, j1) if 18014398509481984 <= y else 0)) if 18014398509481984 <= x or 18014398509481984 <= y else (((x // 134217728 % 134217728) * (y % 134217728) + (x % 134217728) * (y // 134217728 % 134217728)) % 134217728 * 134217728 + (x % 134217728) * (y % 134217728)) // 16
def ulen(r: Nat) -> Nat:
    return r - r0(rs(r)) + 1
def U(r: Nat, i: Nat) -> Real:
    return H(r, i) if i < ulen(r) else 0
assert all(m(v) <= a or nx(v, t) != nx(w, u) or all(abs((U(ar(v, t) + a, ar(w, u) + b - r0(cs(nx(v, t)))) + U(ar(w, u) + b, ar(v, t) + a - r0(cs(nx(w, u))))) * 0.5 - grown(v, a, t, w, b, u)) <= yk(cs(v), a) * yk(cs(w), b) for b in range(m(w))) for a in range(kmax()) for v in range(nq()) for t in range(d) for w in range(nq()) for u in range(d))
assert all(sum(abs(bond(s, t, p, u)) for s in range(d) for p in range(d)) <= 1 for t in range(d) for u in range(d))
assert all(2 * sum(yk(cs(v), a) ** 2 / (d * dk(cs(v), a)) if nx(v, t) == q else 0 for v in range(nq()) for a in range(m(v)) for t in range(d)) <= 1 for q in range(nq()))
assert all(3 * sum(yk(cs(v), a) ** 2 / dk(cs(v), a) if v == q else 0 for v in range(nq()) for a in range(m(v))) <= 1 for q in range(nq()))
assert all(m(v) == mc(cs(v)) and m(v) <= kmax() for v in range(nq()))

# F = U A, and A' F is at most Y + upper.
@table(rows())
def Usum(r: Nat) -> Real:
    return sum(H(r, i) for i in range(ulen(r)))
@table(rows(), 2)
def Uminus(r: Nat, j: Nat) -> Nat:
    return minus(Usum(r), j)
@table(kmax(), rows())
def Wpart(l: Nat, r: Nat) -> Real:
    return (Wpart(l, r - 1) if 0 < r and r0(rs(r)) < r else 0) + val(Wh(l, r), Wl(l, r) if 18014398509481984 <= Wh(l, r) else 0)
@table(kmax(), rows(), 2)
def Wminus(l: Nat, r: Nat, j: Nat) -> Nat:
    low = (Wminus(l, r - 1, 0) % 18014398509481984 if 0 < r and r0(rs(r)) < r else 0) + 18014398509481984 - Wl(l, r) % 18014398509481984
    return low if j == 0 else ((Wminus(l, r - 1, 1) if 0 < r and r0(rs(r)) < r else 0) + 2 * 18014398509481984 + 9007199254740992 - 1 - Wh(l, r) + low // 18014398509481984) % 18014398509481984
@table(kmax(), rows(), 3)
def Fs(l: Nat, r: Nat, j: Nat) -> Nat:
    o = r0(rs(r))
    n = ulen(r)
    x = r * nmax()
    return (sum(pass0(Hh(x + i), Wh(l, o + i)) for i in range(n)) if j == 0 else sum(passHW(x + i, l, o + i) for i in range(len1(yk(rs(r), l) * u52, n))) if j == 1 else sum(pass2(Hh(x + i), (Hl(x + i) if 18014398509481984 <= Hh(x + i) else 0), Wh(l, o + i), (Wl(l, o + i) if 18014398509481984 <= Wh(l, o + i) else 0)) for i in range(len2(yk(rs(r), l) * u52, n)))) if l < mc(rs(r)) else 0
@table(kmax() * rows())
def Fl(p: Nat) -> Nat:
    r = p // rows()
    k = p % rows()
    return lowword(Fs(r, k, 1), Fs(r, k, 2), Uminus(k, 0) + Wminus(r, k, 0) % 18014398509481984)
@table(kmax() * rows())
def Fh(p: Nat) -> Nat:
    r = p // rows()
    k = p % rows()
    return highword(Fs(r, k, 0), Fs(r, k, 1), Uminus(k, 1) + Wminus(r, k, 1), Fl(p), ulen(k)) % 18014398509481984 + (0 if Fl(p) % 18014398509481984 == 0 else 18014398509481984)
def F(r: Nat, k: Nat) -> Real:
    return val(Fh(r * rows() + k), (Fl(r * rows() + k) if 18014398509481984 <= Fh(r * rows() + k) else 0))
def passWF(i0: Nat, i1: Nat, j0: Nat) -> Nat:
    x = Wh(i0, i1)
    y = Fh(j0)
    return pass1(x, (Wl(i0, i1) if 18014398509481984 <= x else 0), y, (Fl(j0) if 18014398509481984 <= y else 0)) if 18014398509481984 <= x or 18014398509481984 <= y else (((x // 134217728 % 134217728) * (y % 134217728) + (x % 134217728) * (y // 134217728 % 134217728)) % 134217728 * 134217728 + (x % 134217728) * (y % 134217728)) // 16
@table(nc(), kmax())
def Fsum(c: Nat, l: Nat) -> Real:
    return sum(F(l, r0(c) + i) for i in range(n1(c)))
assert all(mc(c) <= l or (sum(abs(V(r0(c) + i, l)) for i in range(n1(c))) * u52 <= yk(c, l) and all(rs(r0(c) + i) == c and Wpart(l, r0(c) + i) == (Wpart(l, r0(c) + (i - 1)) if 0 < i else 0) + V(r0(c) + i, l) and abs(F(l, r0(c) + i) - comb(Fs(l, r0(c) + i, 0), Fs(l, r0(c) + i, 1), Fs(l, r0(c) + i, 2), Usum(r0(c) + i) + Wpart(l, r0(c) + i), i + 1)) <= yk(c, l) * u52 for i in range(n1(c)))) for l in range(kmax()) for c in range(nc()))
def energy(c: Nat, k: Nat, l: Nat) -> Real:
    o = r0(c)
    n = n1(c)
    x = l * rows()
    tol = yk(c, k) * yk(c, l)
    return comb(sum(pass0(Wh(k, o + i), Fh(x + (o + i))) for i in range(n)), sum(passWF(k, o + i, x + (o + i)) for i in range(len1(tol, n))), sum(pass2(Wh(k, o + i), (Wl(k, o + i) if 18014398509481984 <= Wh(k, o + i) else 0), Fh(x + (o + i)), (Fl(x + (o + i)) if 18014398509481984 <= Fh(x + (o + i)) else 0)) for i in range(len2(tol, n))), Wsum(c, k) + Fsum(c, l), n)
assert all(psd(mc(2 * c + b), lambda k, l: Y(2 * c + b, k, l) + (upper / S - dk(2 * c + b, k) if k == l else 0) - energy(2 * c + b, k, l)) for c in range(nc() // 2) for b in range(2))
def uv() -> Nat: ...
def us() -> Nat: ...
assert uv() < nq() and us() < d and 0 < m(uv()) and all(U(ar(uv(), us()), ar(uv(), us()) - r0(cs(nx(uv(), us())))) + bond(us(), t, us(), t) <= 0 for t in range(d))

# ---- The lower bound. X is the multiplier of the condition that the coarse-grained marginals agree.
def xat(c: Nat) -> Nat: ...
def xrank(r: Nat) -> Nat: ...
def xdiag() -> Nat: ...
def xshift(r: Nat) -> Nat: ...
def xword(r: Nat, j: Nat, base: Nat) -> Nat:
    a = max(xrank(r), xrank(r - j))
    return word(xdiag() + r0(rs(r)) + a if j == 0 else xat(rs(r)) + a * (a - 1) // 2 + min(xrank(r), xrank(r - j)), (xshift(r) + xshift(r - j)) // 8, base) if j + r0(rs(r)) <= r else 0
@table(rows(), nmax())
def Xl(r: Nat, j: Nat) -> Nat:
    return Bl(r, j) + xword(r, j, 0)
@table(rows(), nmax())
def Xh(r: Nat, j: Nat) -> Nat:
    return Bh(r, j) + xword(r, j, 54) + Xl(r, j) // 18014398509481984
def X(r: Nat, x: Nat) -> Real:
    return val(Xh(max(r, x), max(r, x) - min(r, x)), Xl(max(r, x), max(r, x) - min(r, x)))

# Column k of V in sector w is row (tv, ta) of Kraus operator kr. What V misses is reset to the states (home, 0).
def kr(w: Nat, k: Nat) -> Nat: ...
def tv(w: Nat, k: Nat) -> Nat: ...
def ta(w: Nat, k: Nat) -> Nat: ...
def home(j: Nat) -> Nat: ...
assert all(tv(w, k) < nq() and ta(w, k) < m(tv(w, k)) and k < kmax() for w in range(nq()) for k in range(kc(cs(w))))
assert all(ta(w, k) != ta(v, l) or tv(w, k) != tv(v, l) or kr(w, k) != kr(v, l) or (w == v and k == l) for w in range(nq()) for k in range(kc(cs(w))) for v in range(nq()) for l in range(kc(cs(v))))
assert all(home(j) < nq() and 0 < m(home(j)) and all(t == u or nx(home(j), t) != nx(home(j), u) for t in range(d) for u in range(d)) for j in range(2))
assert all(X(ar(home(0), t), ar(home(0), t)) + X(ar(home(1), t), ar(home(1), t)) <= 0 for t in range(d))

# K is X between the columns of V. Its block for total charge q and spins t and u starts at row ko(q, t, u).
def nk() -> Nat: ...
def ko(q: Nat, t: Nat, u: Nat) -> Nat: ...
def kq(r: Nat) -> Nat: ...
def kt(r: Nat) -> Nat: ...
def ku(r: Nat) -> Nat: ...
@table(nk())
def kn(r: Nat) -> Nat:
    return kc(cs(pv(kq(r), ku(r))))
def kword(r: Nat, l: Nat, high: Nat) -> Nat:
    v = pv(kq(r), kt(r))
    w = pv(kq(r), ku(r))
    k = r - ko(kq(r), kt(r), ku(r))
    a = ar(tv(v, k), kt(r)) + ta(v, k)
    b = ar(tv(w, l), ku(r)) + ta(w, l)
    return (Xh(max(a, b), max(a, b) - min(a, b)) if high == 1 else Xl(max(a, b), max(a, b) - min(a, b))) if l < kn(r) and kr(v, k) == kr(w, l) else high * 9007199254740992
@table(nk() * kmax())
def Kl(p: Nat) -> Nat:
    r = p // kmax()
    k = p % kmax()
    return kword(r, k, 0)
@table(nk() * kmax())
def Kh(p: Nat) -> Nat:
    r = p // kmax()
    k = p % kmax()
    return kword(r, k, 1) % 18014398509481984 + (0 if Kl(p) % 18014398509481984 == 0 else 18014398509481984)
def K(r: Nat, k: Nat) -> Real:
    return val(Kh(r * kmax() + k), (Kl(r * kmax() + k) if 18014398509481984 <= Kh(r * kmax() + k) else 0))
def passKV(i0: Nat, j0: Nat) -> Nat:
    x = Kh(i0)
    y = Vh(j0)
    return pass1(x, (Kl(i0) if 18014398509481984 <= x else 0), y, (Vl(j0) if 18014398509481984 <= y else 0)) if 18014398509481984 <= x or 18014398509481984 <= y else (((x // 134217728 % 134217728) * (y % 134217728) + (x % 134217728) * (y // 134217728 % 134217728)) % 134217728 * 134217728 + (x % 134217728) * (y % 134217728)) // 16
assert all(kc(cs(v)) <= k or all((X(ar(tv(v, k), t) + ta(v, k), ar(tv(w, l), u) + ta(w, l)) if kr(v, k) == kr(w, l) and nx(tv(v, k), t) == nx(tv(w, l), u) else zero) == (K(ko(nx(v, t), t, u) + k, l) if nx(v, t) == nx(w, u) else zero) for t in range(d) for w in range(nq()) for u in range(d) for l in range(kc(cs(w)))) for k in range(kmax()) for v in range(nq()))

# The slack matrix acts on the coarse-grained space and two spins. Its row (v, a, s, t) is stored as row z0 + zi.
def nz() -> Nat: ...
def z0(c: Nat) -> Nat: ...
def n2(c: Nat) -> Nat: ...
def mirrored(q: Nat) -> Nat: ...
def zv(z: Nat) -> Nat: ...
def za(z: Nat) -> Nat: ...
def zs(z: Nat) -> Nat: ...
def zt(z: Nat) -> Nat: ...
def spin(q: Nat, s: Nat) -> Nat:
    return d - 1 - s if mirrored(q) == 1 else s
def sector(q: Nat, v: Nat) -> Nat:
    return nq() - 1 - v if mirrored(q) == 1 else v
@table(nq(), kmax(), d, d)
def zi(v: Nat, a: Nat, s: Nat, t: Nat) -> Nat:
    q = nx(nx(v, s), t)
    o = z0(cs(q))
    return sum(i if za(o + i) == a and zv(o + i) == sector(q, v) and zs(o + i) == spin(q, s) and zt(o + i) == spin(q, t) else 0 for i in range(n2(cs(q)))) if a < m(v) else 0
@table(nz())
def zr(z: Nat) -> Nat:
    return ar(zv(z), zs(z)) + za(z)
@table(nz(), d)
def zk(z: Nat, t: Nat) -> Nat:
    return kc(cs(pv(nx(nx(zv(z), zs(z)), zt(z)), t)))
@table(nz(), d)
def zo(z: Nat, t: Nat) -> Nat:
    return ko(nx(nx(zv(z), zs(z)), zt(z)), t, zt(z))
def ym(c: Nat, a: Nat) -> Real: ...
def dm(c: Nat, a: Nat) -> Real: ...
@table(nz())
def yz(z: Nat) -> Real:
    return ym(cs(zv(z)), za(z))
def dz(z: Nat) -> Real:
    return dm(cs(zv(z)), za(z))
def zof(v: Nat, a: Nat, s: Nat, t: Nat) -> Nat:
    return z0(cs(nx(nx(v, s), t))) + zi(v, a, s, t)
assert all(zi(v, a, s, t) < n2(cs(nx(nx(v, s), t))) and zof(v, a, s, t) < nz() and zv(zof(v, a, s, t)) == sector(nx(nx(v, s), t), v) and za(zof(v, a, s, t)) == a and zs(zof(v, a, s, t)) == spin(nx(nx(v, s), t), s) and zt(zof(v, a, s, t)) == spin(nx(nx(v, s), t), t) and zr(zof(v, a, s, t)) == ar(v, s) + a and all(zk(zof(v, a, s, t), spin(nx(nx(v, s), t), u)) == kc(cs(pv(nx(nx(v, s), t), u))) and zo(zof(v, a, s, t), spin(nx(nx(v, s), t), u)) == ko(nx(nx(v, s), t), u, t) for u in range(d)) for v in range(nq()) for a in range(m(v)) for s in range(d) for t in range(d))
assert all(u52 <= yz(z) and 0 < dz(z) and sum(abs(V(zr(z), i)) for i in range(zk(z, zt(z)))) * u52 <= yz(z) for z in range(nz()))
assert all(4 * sum(yz(zof(v, a, s, t)) ** 2 / dz(zof(v, a, s, t)) if nx(nx(v, s), t) == q else 0 for v in range(nq()) for a in range(m(v)) for s in range(d) for t in range(d)) <= 1 for q in range(nq()))

# T = K V'.
@table(nk())
def Ksum(r: Nat) -> Real:
    return sum(K(r, i) for i in range(kn(r)))
@table(nz())
def Vsum(z: Nat) -> Real:
    return sum(V(zr(z), i) for i in range(zk(z, zt(z))))
@table(nk(), 2)
def Kminus(r: Nat, j: Nat) -> Nat:
    return minus(Ksum(r), j)
@table(nz(), 2)
def Vminus(z: Nat, j: Nat) -> Nat:
    return minus(Vsum(z), j)
@table(nz(), d, kmax(), 3)
def Ts(z: Nat, t: Nat, k: Nat, j: Nat) -> Nat:
    x = (zo(z, t) + k) * kmax()
    r = zr(z) * kmax()
    n = zk(z, zt(z))
    return (sum(pass0(Kh(x + i), Vh(r + i)) for i in range(n)) if j == 0 else sum(passKV(x + i, r + i) for i in range(len1(yz(z) * u52, n))) if j == 1 else sum(pass2(Kh(x + i), (Kl(x + i) if 18014398509481984 <= Kh(x + i) else 0), Vh(r + i), (Vl(r + i) if 18014398509481984 <= Vh(r + i) else 0)) for i in range(len2(yz(z) * u52, n)))) if zt(z) <= t and k < zk(z, t) else 0
def tlow(z: Nat, t: Nat, k: Nat) -> Nat:
    return lowword(Ts(z, t, k, 1), Ts(z, t, k, 2), Kminus(zo(z, t) + k, 0) + Vminus(z, 0)) if zt(z) <= t and k < zk(z, t) else 0
def thigh(z: Nat, t: Nat, k: Nat, low: Nat) -> Nat:
    return highword(Ts(z, t, k, 0), Ts(z, t, k, 1), Kminus(zo(z, t) + k, 1) + Vminus(z, 1), low, zk(z, zt(z))) if zt(z) <= t and k < zk(z, t) else 9007199254740992
@table(nz() * d * kmax())
def Rl(p: Nat) -> Nat:
    r = p // kmax()
    k = p % kmax()
    return tlow(r // d, r % d, k)
@table(nz() * d * kmax())
def Rh(p: Nat) -> Nat:
    r = p // kmax()
    k = p % kmax()
    return thigh(r // d, r % d, k, Rl(p)) % 18014398509481984 + (0 if Rl(p) % 18014398509481984 == 0 else 18014398509481984)
def R(r: Nat, k: Nat) -> Real:
    return val(Rh(r * kmax() + k), (Rl(r * kmax() + k) if 18014398509481984 <= Rh(r * kmax() + k) else 0))
def passVR(i0: Nat, j0: Nat) -> Nat:
    x = Vh(i0)
    y = Rh(j0)
    return pass1(x, (Vl(i0) if 18014398509481984 <= x else 0), y, (Rl(j0) if 18014398509481984 <= y else 0)) if 18014398509481984 <= x or 18014398509481984 <= y else (((x // 134217728 % 134217728) * (y % 134217728) + (x % 134217728) * (y // 134217728 % 134217728)) % 134217728 * 134217728 + (x % 134217728) * (y % 134217728)) // 16
def T(z: Nat, t: Nat, k: Nat) -> Real:
    return R(z * d + t, k)
@table(nz(), d)
def Tsum(z: Nat, t: Nat) -> Real:
    return sum(T(z, t, i) for i in range(zk(z, t)))
assert all(t < zt(z) or all(kn(zo(z, t) + k) == zk(z, zt(z)) and abs(T(z, t, k) - comb(Ts(z, t, k, 0), Ts(z, t, k, 1), Ts(z, t, k, 2), Ksum(zo(z, t) + k) + Vsum(z), zk(z, zt(z)))) <= yz(z) * u52 for k in range(zk(z, t))) for z in range(nz()) for t in range(d))

# The slack is X x 1 + 1 x (h - lower) - V K V'. The part tau of X that acts only on the spin is moved into h.
def tau(s: Nat) -> Real: ...
def hh(s: Nat, t: Nat, p: Nat, u: Nat) -> Nat: ...
def hl(s: Nat, t: Nat, p: Nat, u: Nat) -> Nat: ...
@table(d, d, d, d)
def local(s: Nat, t: Nat, p: Nat, u: Nat) -> Real:
    return val(hh(s, t, p, u), hl(s, t, p, u))
assert all(abs(bond(s, t, p, u) + (tau(s) - tau(t) - lower / S if s == p and t == u else 0) - local(spin(q, s), spin(q, t), spin(q, p), spin(q, u))) <= u52 * u52 for q in range(nq()) for s in range(d) for t in range(d) for p in range(d) for u in range(d))
@table(nz())
def Vsum0(z: Nat) -> Real:
    return sum(val(Vh(zr(z) * kmax() + i), 0) for i in range(zk(z, zt(z))))
@table(nz())
def Vabs(z: Nat) -> Real:
    return sum(abs(V(zr(z), i)) for i in range(zk(z, zt(z))))
@table(nz(), d)
def Tsum0(z: Nat, t: Nat) -> Real:
    return sum(val(Rh((z * d + t) * kmax() + i), 0) for i in range(zk(z, t))) if zt(z) <= t else 0
@table(nz(), d)
def Tabs(z: Nat, t: Nat) -> Real:
    return sum(abs(val(Rh((z * d + t) * kmax() + i), 0)) for i in range(zk(z, t))) if zt(z) <= t else 0
def short(x: Nat, y: Nat) -> Nat:
    return (((x // 134217728 % 134217728) * (y % 134217728) + (x % 134217728) * (y // 134217728 % 134217728)) % 134217728 * 134217728 + (x % 134217728) * (y % 134217728)) // 16
def rough(z: Nat, y: Nat) -> Real:
    r = zr(z) * kmax()
    x = (y * d + zt(z)) * kmax()
    n = zk(z, zt(z))
    return comb(sum(pass0(Vh(r + i), Rh(x + i)) for i in range(n)), sum(short(Vh(r + i), Rh(x + i)) for i in range(len1(u53, n))), sum(pass2(Vh(r + i), 0, Rh(x + i), 0) for i in range(len2(u53, n))), Vsum0(z) + Tsum0(y, zt(z)), n)
def precise(z: Nat, y: Nat) -> Real:
    r = zr(z) * kmax()
    x = (y * d + zt(z)) * kmax()
    n = zk(z, zt(z))
    tol = yz(z) * yz(y)
    return comb(sum(pass0(Vh(r + i), Rh(x + i)) for i in range(n)), sum(passVR(r + i, x + i) for i in range(len1(tol, n))), sum(pass2(Vh(r + i), (Vl(r + i) if 18014398509481984 <= Vh(r + i) else 0), Rh(x + i), (Rl(x + i) if 18014398509481984 <= Rh(x + i) else 0)) for i in range(len2(tol, n))), Vsum(z) + Tsum(y, zt(z)), n)
def mapped(z: Nat, y: Nat) -> Real:
    return rough(z, y) if yz(z) * yz(y) < zk(z, zt(z)) * err1 and (Vabs(z) + Tabs(y, zt(z)) + 1) * u53 <= yz(z) * yz(y) else precise(z, y)
def slack(z: Nat, y: Nat) -> Real:
    return (X(zr(z), zr(y)) if zt(z) == zt(y) else 0) + (local(zs(z), zt(z), zs(y), zt(y)) if zv(z) == zv(y) and za(z) == za(y) else 0) - mapped(z, y)

# The psd check is faster on weighted partial sums P of the rows and columns, of which the slack is a congruence.
def zweight(z: Nat) -> Real: ...
def zcarry(z: Nat) -> Nat: ...
@table(nz())
def zp(z: Nat) -> Nat:
    return z - z0(cs(nx(nx(zv(z), zs(z)), zt(z))))
@table(nz() + 1)
def zf(z: Nat) -> Nat:
    return 0 if z == 0 else zf(z - 1) + zp(z - 1) + 1
@table(zf(nz()))
def fz(f: Nat) -> Nat:
    return 0 if f == 0 else fz(f - 1) + (1 if zf(fz(f - 1) + 1) <= f else 0)
def entry(z: Nat, y: Nat) -> Real:
    return zweight(z) * zweight(y) * ((slack(z, y) if zt(y) <= zt(z) else slack(y, z)) - (dz(z) if z == y else 0))
@table(zf(nz()))
def Z(f: Nat) -> Real:
    return entry(fz(f), fz(f) - zp(fz(f)) + (f - zf(fz(f))))
@table(zf(nz()))
def Pf(f: Nat) -> Real:
    z = fz(f)
    j = f - zf(z)
    left = zcarry(z - zp(z) + j)
    return Z(f) + (Pf(f - 1 - (zp(z) - 1) * min(1, zp(z) - j)) if 0 < f and zcarry(z) == 1 else 0) - (Pf(f - 1 - zp(z)) if 0 < f and zcarry(z) * left == 1 else 0) + (Pf(f - 1) if 0 < f and left == 1 else 0)
def P(c: Nat, i: Nat, j: Nat) -> Real:
    return Pf(zf(z0(c) + max(i, j)) + min(i, j))
assert all(n2(c) <= i or (zweight(z0(c) + i) != 0 and zp(z0(c) + i) == i and all(fz(zf(z0(c) + i) + j) == z0(c) + i and Z(zf(z0(c) + i) + j) == P(c, i, j) - zcarry(z0(c) + j) * P(c, i, j - 1) - zcarry(z0(c) + i) * (P(c, i - 1, j) - zcarry(z0(c) + j) * P(c, i - 1, j - 1)) for j in range(i + 1))) for i in range(nz()) for c in range(nc())) and all(n2(c) <= nz() for c in range(nc()))
assert all(psd(n2(2 * c + b), lambda i, j: P(2 * c + b, i, j)) for c in range(nc() // 2) for b in range(2))
```

The certificate's arrays, by value or by size: ye: 8 × 1129; dk: 8 × 1129; qshift: 8 × 1129; finer: 8 × 1129; shared = [1065, 823, 480, 202, 55, 7, 0, 0]; qat: 7896; sat: 7896; eat: 8 × 1129; eshift: 8 × 1129; ediag = [3959339, 4335879, 4462497, 4484527, 4486220, 4486296, 0, 0]; ym: 8 × 1129; dm: 8 × 1129; yat: 8 × 1129; yshift: 8 × 1129; ydiag = [5052883, 5392201, 5507984, 5528765, 5530452, 5530528, 0, 0]; uv = 8; us = 1; xat = [5530535, 9889163, 12691691, 13823451, 14094667, 14129383, 14131274, 0]; xrank: 7896; xshift: 7896; xdiag = 14131295; tau = [0.08924483087344626, 0.07674483087344623, 0.08924483087344626]; home = [8, 7]; hh: 3 × 3 × 3 × 3; hl: 3 × 3 × 3 × 3; nq = 16; nc = 8; rows = 7896; kmax = 1129; nmax = 2953; ar: 16 × 3; m = [0, 0, 7, 55, 202, 480, 823, 1065, 1065, 823, 480, 202, 55, 7, 0, 0]; cs = [7, 6, 5, 4, 3, 2, 1, 0, 0, 1, 2, 3, 4, 5, 6, 7]; mirrored = [1, 1, 1, 1, 1, 1, 1, 1, 0, 0, 0, 0, 0, 0, 0, 0]; nx: 16 × 3; pv: 16 × 3; rs: 7896; r0 = [0, 2953, 5321, 6826, 7563, 7827, 7889, 0]; n1 = [2953, 2368, 1505, 737, 264, 62, 7, 0]; kc = [1129, 867, 502, 208, 55, 7, 0, 0]; mc = [1065, 823, 480, 202, 55, 7, 0, 0]; n2 = [8274, 6826, 4610, 2506, 1063, 333, 69, 7]; rv: 7896; rt: 7896; gk: 18410; gl: 18410; gn: 18410; ga: 18410; gb: 18410; go: 16 × 3 × 3; ng = 18410; kr: 16 × 1129; tv: 16 × 1129; ta: 16 × 1129; kq: 24912; kt: 24912; ku: 24912; ko: 16 × 3 × 3; nk = 24912; za: 23688; zv: 23688; zs: 23688; zt: 23688; nz = 23688; zweight: 23688; zcarry: 23688; z0 = [0, 8274, 15100, 19710, 22216, 23279, 23612, 23681]; blocks = 441850; width: 441850; leading: 14139200; planes: 2832918.

## Proof

Comments that start with `-->` or `/->` are Lean's own output: what is new in the first goal and its hypotheses before the next tactic, apart from very long entries. In them, … is a subterm that hasn't changed since that goal or hypothesis was last shown.

```lean
/-!
The renormalization-group relaxation of Kull, Schuch, Dive and Navascués, for blocks of every length.
One completely positive map absorbs a site into a coarse-grained space, and is used again and again.
`RG.lower_bound` is weak duality for this relaxation. `RG.upper_bound` is the variational principle
for the matrix product state that is the map's first Kraus operator.
-/
open Finset
namespace RG
noncomputable section

/-! ### Nonnegative quadratic forms -/

def PosOn {α : Type} (s : Finset α) (M : α → α → ℝ) : Prop :=
  ∀ x : α → ℝ, 0 ≤ ∑ i ∈ s, ∑ j ∈ s, x i * M i j * x j

abbrev Pos {α : Type} [Fintype α] (M : α → α → ℝ) : Prop := PosOn univ M

section forms
variable {α β γ : Type} {s : Finset α} {M N : α → α → ℝ}

theorem PosOn.eq (h : PosOn s M) (e : ∀ i j, N i j = M i j) : PosOn s N := by
  intro x; simp only [e]; /-> x : α → ℝ  ⊢ 0 ≤ ∑ x_1 ∈ s, ∑ x_2 ∈ s, x x_1 * M x_1 x_2 * x x_2 -/ exact h x

theorem PosOn.add (h : PosOn s M) (k : PosOn s N) : PosOn s fun i j => M i j + N i j := by
  intro x; simp only [mul_add, add_mul, sum_add_distrib]; exact add_nonneg (h x) (k x)

theorem PosOn.scale (h : PosOn s M) (w : α → ℝ) : PosOn s fun i j => w i * w j * M i j := by
  intro x
  refine (h fun i => x i * w i).trans_eq (sum_congr rfl fun i _ => sum_congr rfl fun j _ => by ring)

theorem PosOn.smul (h : PosOn s M) {c : ℝ} (hc : 0 ≤ c) : PosOn s fun i j => c * M i j :=
  (h.scale fun _ => √c).eq fun i j => by rw [Real.mul_self_sqrt hc]

theorem posOn_sum (t : Finset β) {M : β → α → α → ℝ} (h : ∀ b ∈ t, PosOn s (M b)) :
    PosOn s fun i j => ∑ b ∈ t, M b i j := by
  intro x
  refine (sum_nonneg fun b hb => h b hb x).trans_eq ?_
  simp only [mul_sum, sum_mul]
  rw [sum_comm]; exact sum_congr rfl fun i _ => sum_comm

theorem sum4 (s : Finset α) (t : Finset β) (f : α → α → β → β → ℝ) :
    ∑ i ∈ s, ∑ j ∈ s, ∑ a ∈ t, ∑ b ∈ t, f i j a b = ∑ a ∈ t, ∑ b ∈ t, ∑ i ∈ s, ∑ j ∈ s, f i j a b := by
  simpa only [sum_product] using sum_comm (s := s ×ˢ s) (t := t ×ˢ t) (f := fun p q => f p.1 p.2 q.1 q.2)

theorem PosOn.conj (h : PosOn s M) (t : Finset β) (T : β → α → ℝ) :
    PosOn t fun a b => ∑ i ∈ s, ∑ j ∈ s, T a i * M i j * T b j := by
  intro x
  --> x : β → ℝ
  --> ⊢ 0 ≤ ∑ i ∈ t, ∑ j ∈ t, x i * (fun a b => ∑ i ∈ s, ∑ j ∈ s, T a i * M i j * T b j) i j * x j
  refine (h fun i => ∑ a ∈ t, x a * T a i).trans_eq ?_
  --> ⊢ ∑ i ∈ s, ∑ j ∈ s, (∑ a ∈ t, x a * T a i) * M i j * ∑ a ∈ t, x a * T a j = …
  trans ∑ i ∈ s, ∑ j ∈ s, ∑ a ∈ t, ∑ b ∈ t, x a * (T a i * M i j * T b j) * x b
  --> ⊢ … = ∑ i ∈ s, ∑ j ∈ s, ∑ a ∈ t, ∑ b ∈ t, x a * (T a i * M i j * T b j) * x b
  · refine sum_congr rfl fun i _ => sum_congr rfl fun j _ => ?_
    --> i : α;  x✝¹ : i ∈ s;  j : α;  x✝ : j ∈ s
    --> ⊢ (∑ a ∈ t, x a * T a i) * M i j * ∑ a ∈ t, x a * T a j = ∑ a ∈ t, ∑ b ∈ t, x a * (T a i * M i j * T b j) * x b
    rw [sum_mul, sum_mul_sum]
    --> ⊢ ∑ i_1 ∈ t, ∑ j_1 ∈ t, x i_1 * T i_1 i * M i j * (x j_1 * T j_1 j) = …
    exact sum_congr rfl fun a _ => sum_congr rfl fun b _ => by ring
  --> ⊢ ∑ i ∈ s, ∑ j ∈ s, ∑ a ∈ t, ∑ b ∈ t, x a * (T a i * M i j * T b j) * x b = …
  · rw [sum4]; /-> ⊢ ∑ a ∈ t, ∑ b ∈ t, ∑ i ∈ s, ∑ j ∈ s, x a * (T a i * M i j * T b j) * x b = … -/ simp only [mul_sum, sum_mul]

theorem PosOn.pull [Fintype α] [Fintype β] (h : Pos M) (f : β → α) : Pos fun a b => M (f a) (f b) := by
  classical
  exact (h.conj univ fun a i => if f a = i then 1 else 0).eq fun a b => by simp

/-- A block-diagonal form whose blocks are taken from nonnegative forms. -/
theorem pos_blocks [Fintype β] [DecidableEq γ] (q : β → γ) (f : β → α) (s : γ → Finset α)
    (M : γ → α → α → ℝ) (h : ∀ x, PosOn (s (q x)) (M (q x))) (hf : ∀ x, f x ∈ s (q x)) :
    Pos fun x y => if q x = q y then M (q x) (f x) (f y) else 0 := by
  classical
  have key := posOn_sum (univ.image q) fun c hc =>
    PosOn.conj (s := s c) (M := M c) (by obtain ⟨x, _, rfl⟩ := mem_image.1 hc; exact h x) univ
      fun (x : β) i => if q x = c then if f x = i then 1 else 0 else 0
  --> key : PosOn univ fun i j => ∑ b ∈ image q univ, ∑ i_1 ∈ s b, ∑ j_1 ∈ s b, (if q i = b then if f i = i_1 then 1 else 0 else 0) * M b i_1 j_1 * if q j = b then if f j = j_1 then 1 else 0 else 0
  refine key.eq fun x y => ?_
  --> x y : β
  --> ⊢ (if q x = q y then M (q x) (f x) (f y) else 0) = ∑ b ∈ image q univ, ∑ i ∈ s b, ∑ j ∈ s b, (if q x = b then if f x = i then 1 else 0 else 0) * M b i j * if q y = b then if f y = j then 1 else 0 else 0
  rw [sum_eq_single_of_mem (q x) (by simp) fun c _ hc => by simp [hc.symm]]
  --> ⊢ … = ∑ i ∈ s (q x), ∑ j ∈ s (q x), (if q x = q x then if f x = i then 1 else 0 else 0) * M (q x) i j * if q y = q x then if f y = j then 1 else 0 else 0
  by_cases e : q x = q y
  --> e : q x = q y
  · have := hf x; rw [e] at this; /-> this : f x ∈ s (q y) -/ simp [e, hf, this]
  --> e : ¬q x = q y
  · simp [e, Ne.symm e]

theorem PosOn.lift [Fintype α] [Fintype β] [DecidableEq γ] (h : Pos M) (q : β → γ) (f : β → α) :
    Pos fun x y => if q x = q y then M (f x) (f y) else 0 :=
  pos_blocks q f (fun _ => univ) (fun _ => M) (fun _ => h) (by simp)

/-- A diagonal outweighs errors that are bounded by a matrix of rank one. -/
theorem posOn_errors [DecidableEq α] (y w : α → ℝ) {c : ℝ} (hc : 0 ≤ c) (hw : ∀ i, 0 < w i)
    (hs : c * ∑ i ∈ s, y i ^ 2 / w i ≤ 1) (h : ∀ i ∈ s, ∀ j ∈ s, |M i j| ≤ c * (y i * y j)) :
    PosOn s fun i j => M i j + if i = j then w i else 0 := by
  intro x
  --> x : α → ℝ  ⊢ 0 ≤ ∑ i ∈ s, ∑ j ∈ s, x i * (fun i j => M i j + if i = j then w i else 0) i j * x j
  have h1 : (∑ i ∈ s, y i * |x i|) ^ 2 ≤ (∑ i ∈ s, y i ^ 2 / w i) * ∑ i ∈ s, w i * x i ^ 2 := by
    refine sum_sq_le_sum_mul_sum_of_sq_le_mul s (fun i _ => ?_) (fun i _ => ?_) fun i _ => le_of_eq ?_ <;>
      have := hw i
    --> i : α;  x✝ : i ∈ s;  this : 0 < w i  ⊢ 0 ≤ y i ^ 2 / w i
    · positivity
    --> i : α;  x✝ : i ∈ s;  this : 0 < w i  ⊢ 0 ≤ w i * x i ^ 2
    · positivity
    --> i : α;  x✝ : i ∈ s;  this : 0 < w i  ⊢ (y i * |x i|) ^ 2 = y i ^ 2 / w i * (w i * x i ^ 2)
    · rw [mul_pow, sq_abs]; /-> ⊢ y i ^ 2 * x i ^ 2 = y i ^ 2 / w i * (w i * x i ^ 2) -/ field_simp
  have h2 : -(c * (∑ i ∈ s, y i * |x i|) ^ 2) ≤ ∑ i ∈ s, ∑ j ∈ s, x i * M i j * x j := by
    rw [sq, sum_mul_sum]; simp only [mul_sum, ← sum_neg_distrib]
    --> ⊢ ∑ x_1 ∈ s, ∑ x_2 ∈ s, -(c * (y x_1 * |x x_1| * (y x_2 * |x x_2|))) ≤ ∑ i ∈ s, ∑ j ∈ s, x i * M i j * x j
    refine sum_le_sum fun i hi => sum_le_sum fun j hj => neg_le_of_abs_le ?_
    --> i : α;  hi : i ∈ s;  j : α;  hj : j ∈ s  ⊢ |x i * M i j * x j| ≤ c * (y i * |x i| * (y j * |x j|))
    rw [abs_mul, abs_mul]
    --> ⊢ |x i| * |M i j| * |x j| ≤ c * (y i * |x i| * (y j * |x j|))
    nlinarith [mul_le_mul_of_nonneg_left (h i hi j hj) (mul_nonneg (abs_nonneg (x i)) (abs_nonneg (x j)))]
  have h3 : ∑ i ∈ s, ∑ j ∈ s, x i * (if i = j then w i else 0) * x j = ∑ i ∈ s, w i * x i ^ 2 :=
    sum_congr rfl fun i hi => by simp [hi]; /-> i : α;  hi : i ∈ s  ⊢ x i * w i * x i = w i * x i ^ 2 -/ ring
  have h4 : 0 ≤ ∑ i ∈ s, w i * x i ^ 2 := sum_nonneg fun i _ => mul_nonneg (hw i).le (sq_nonneg _)
  simp only [mul_add, add_mul, sum_add_distrib, h3]
  --> ⊢ 0 ≤ ∑ x_1 ∈ s, ∑ x_2 ∈ s, x x_1 * M x_1 x_2 * x x_2 + ∑ i ∈ s, w i * x i ^ 2
  nlinarith [mul_le_mul_of_nonneg_left h1 hc, mul_le_mul_of_nonneg_right hs h4]

theorem bounded_below [Fintype α] [DecidableEq α] (M : α → α → ℝ) :
    ∃ C, Pos fun i j => M i j + if i = j then C else 0 := by
  obtain ⟨c, hc⟩ := Finite.exists_le fun p : α × α => |M p.1 p.2|
  --> c : ℝ;  hc : ∀ (i : α × α), |M i.1 i.2| ≤ c
  refine ⟨|c| * Fintype.card α + 1, posOn_errors (fun _ => 1) _ (abs_nonneg c) (fun _ => by positivity) ?_
    fun i _ j _ => by simpa using (hc (i, j)).trans (le_abs_self c)⟩
  --> ⊢ |c| * ∑ i, 1 ^ 2 / (|c| * ↑(Fintype.card α) + 1) ≤ 1
  rw [sum_const, nsmul_eq_mul, card_univ, one_pow, ← mul_assoc, mul_one_div, div_le_one (by positivity)]
  --> ⊢ |c| * ↑(Fintype.card α) ≤ |c| * ↑(Fintype.card α) + 1
  linarith

theorem pos_diag [DecidableEq α] (w : α → ℝ) (h : ∀ i, 0 ≤ w i) :
    PosOn s fun i j => if i = j then w i else 0 :=
  fun x => sum_nonneg fun i hi => by simp [hi]; /-> ⊢ 0 ≤ x i * w i * x i -/ nlinarith [mul_nonneg (h i) (mul_self_nonneg (x i))]

theorem form_contraction [Fintype α] [Fintype β] [DecidableEq α] (V : α → β → ℝ) (x : α → ℝ) :
    ∑ i, ∑ j, x i * ((if i = j then 1 else 0) - ∑ b, V i b * V j b) * x j
      = ∑ i, x i ^ 2 - ∑ b, (∑ i, x i * V i b) ^ 2 := by
  simp only [mul_sub, sub_mul, sum_sub_distrib]
  --> ⊢ ∑ x_1, ∑ x_2, (x x_1 * if x_1 = x_2 then 1 else 0) * x x_2 - ∑ x_1, ∑ x_2, (x x_1 * ∑ b, V x_1 b * V x_2 b) * x x_2 = …
  congr 1
  --> ⊢ ∑ x_1, ∑ x_2, (x x_1 * if x_1 = x_2 then 1 else 0) * x x_2 = ∑ i, x i ^ 2
  · simp [sq]
  --> ⊢ ∑ x_1, ∑ x_2, (x x_1 * ∑ b, V x_1 b * V x_2 b) * x x_2 = ∑ b, (∑ i, x i * V i b) ^ 2
  · simp only [sq, sum_mul_sum]; simp only [mul_sum, sum_mul]; symm
    --> ⊢ ∑ x_1, ∑ i, ∑ j, x i * V i x_1 * (x j * V j x_1) = ∑ x_1, ∑ x_2, ∑ i, x x_1 * (V x_1 i * V x_2 i) * x x_2
    rw [sum_comm]; refine sum_congr rfl fun i _ => ?_
    --> i : α;  x✝ : i ∈ univ
    --> ⊢ ∑ x_1, ∑ j, x i * V i x_1 * (x j * V j x_1) = ∑ x_1, ∑ i_1, x i * (V i i_1 * V x_1 i_1) * x x_1
    rw [sum_comm]; /-> ⊢ ∑ y, ∑ x_1, x i * V i x_1 * (x y * V y x_1) = ∑ x_1, ∑ i_1, x i * (V i i_1 * V x_1 i_1) * x x_1 -/ exact sum_congr rfl fun j _ => sum_congr rfl fun b _ => by ring

theorem contraction_transpose [Fintype α] [Fintype β] [DecidableEq α] [DecidableEq β] (V : α → β → ℝ)
    (h : Pos fun a b => (if a = b then 1 else 0) - ∑ i, V i a * V i b) :
    Pos fun i j => (if i = j then 1 else 0) - ∑ b, V i b * V j b := by
  intro x
  --> x : α → ℝ  ⊢ 0 ≤ ∑ i, ∑ j, x i * (fun i j => (if i = j then 1 else 0) - ∑ b, V i b * V j b) i j * x j
  obtain ⟨y, hy⟩ : ∃ y : β → ℝ, ∀ b, ∑ i, x i * V i b = y b := ⟨_, fun _ => rfl⟩
  have h1 := h y
  --> h1 : 0 ≤ ∑ i, ∑ j, y i * (fun a b => (if a = b then 1 else 0) - ∑ i, V i a * V i b) i j * y j
  rw [form_contraction fun b i => V i b] at h1
  --> h1 : 0 ≤ ∑ i, y i ^ 2 - ∑ b, (∑ i, y i * V b i) ^ 2
  rw [form_contraction]; simp only [hy]
  --> ⊢ 0 ≤ ∑ i, x i ^ 2 - ∑ x, y x ^ 2
  have h2 : ∑ b, y b ^ 2 = ∑ i, x i * ∑ b, y b * V i b := by
    simp only [mul_sum]; rw [sum_comm]; refine sum_congr rfl fun b _ => ?_
    --> b : β;  x✝ : b ∈ univ  ⊢ y b ^ 2 = ∑ x_1, x x_1 * (y b * V x_1 b)
    rw [sq]; nth_rw 1 [← hy]; rw [sum_mul]; /-> ⊢ ∑ i, x i * V i b * y b = ∑ x_1, x x_1 * (y b * V x_1 b) -/ exact sum_congr rfl fun i _ => by ring
  have h3 : ∑ i, 2 * (x i * ∑ b, y b * V i b) ≤ ∑ i, (x i ^ 2 + (∑ b, y b * V i b) ^ 2) :=
    sum_le_sum fun i _ => by nlinarith [sq_nonneg (x i - ∑ b, y b * V i b)]
  rw [← mul_sum, sum_add_distrib] at h3
  --> h3 : 2 * ∑ i, x i * ∑ b, y b * V i b ≤ ∑ x_1, x x_1 ^ 2 + ∑ x, (∑ b, y b * V x b) ^ 2
  linarith

theorem PosOn.tensor [Fintype α] [Fintype β] {G : β → β → ℝ} (h : Pos M) (hs : ∀ i j, M i j = M j i)
    (hG : Pos G) : Pos fun x y : α × β => M x.1 y.1 * G x.2 y.2 := by
  classical
  have hM : (Matrix.of M).PosSemidef := by
    refine .of_dotProduct_mulVec_nonneg (by ext i j; simp [hs i j]) fun x => ?_
    --> x : α → ℝ  ⊢ 0 ≤ star x ⬝ᵥ Matrix.of M *ᵥ x
    simpa [dotProduct, Matrix.mulVec, mul_sum, mul_assoc] using h x
  obtain ⟨n, v, hv⟩ := Matrix.posSemidef_iff_eq_sum_vecMulVec.1 hM
  --> n : ℕ;  v : Fin n → α → ℝ;  hv : Matrix.of M = ∑ i, Matrix.vecMulVec (v i) (star (v i))
  refine (posOn_sum univ fun k _ => (hG.pull Prod.snd).scale fun x : α × β => v k x.1).eq fun x y => ?_
  --> x y : α × β  ⊢ M x.1 y.1 * G x.2 y.2 = ∑ b, v b x.1 * v b y.1 * G x.2 y.2
  have := congrFun₂ hv x.1 y.1
  --> this : Matrix.of M x.1 y.1 = (∑ i, Matrix.vecMulVec (v i) (star (v i))) x.1 y.1
  simp [Matrix.sum_apply, Matrix.vecMulVec_apply] at this
  --> this : M x.1 y.1 = ∑ c, v c x.1 * v c y.1
  rw [this, sum_mul]

end forms

/-! ### Open chains -/

section chain
variable {σ ι κ ω : Type} [Fintype σ] [DecidableEq σ] [Fintype ι] [DecidableEq ι]
  [Fintype κ] [DecidableEq κ] [Fintype ω] [DecidableEq ω]

/-- The Hamiltonian of an open chain with `n` bonds. -/
def chain (h : σ → σ → σ → σ → ℝ) : (n : ℕ) → (Fin (n + 1) → σ) → (Fin (n + 1) → σ) → ℝ
  | 0, _, _ => 0
  | n + 1, x, y =>
    (if Fin.tail (Fin.tail x) = Fin.tail (Fin.tail y) then h (x 0) (Fin.tail x 0) (y 0) (Fin.tail y 0) else 0)
      + if x 0 = y 0 then chain h n (Fin.tail x) (Fin.tail y) else 0

theorem eq_iff_tail {n : ℕ} (x y : Fin (n + 1) → σ) : x = y ↔ x 0 = y 0 ∧ Fin.tail x = Fin.tail y := by
  rw [← Fin.cons_inj (α := fun _ => σ), Fin.cons_self_tail, Fin.cons_self_tail]

/-- The chain's energy is at least `c`. -/
def Above (h : σ → σ → σ → σ → ℝ) (n : ℕ) (c : ℝ) : Prop :=
  Pos fun x y => chain h n x y - if x = y then c else 0

/-- The same, when `W` couples the first site to a coarse-grained block. -/
def Good (h : σ → σ → σ → σ → ℝ) (W : ι × σ → ι × σ → ℝ) (n : ℕ) (c : ℝ) : Prop :=
  Pos fun x y : ι × (Fin (n + 1) → σ) =>
    (if Fin.tail x.2 = Fin.tail y.2 then W (x.1, x.2 0) (y.1, y.2 0) else 0)
      + if x.1 = y.1 then chain h n x.2 y.2 - (if x.2 = y.2 then c else 0) else 0

/-- The block with one more site. -/
def grow (h : σ → σ → σ → σ → ℝ) (W : ι × σ → ι × σ → ℝ) (x y : (ι × σ) × σ) : ℝ :=
  (if x.2 = y.2 then W x.1 y.1 else 0) + if x.1.1 = y.1.1 then h x.1.2 x.2 y.1.2 y.2 else 0

/-- The adjoint of the coarse-graining map. Column `b` of `V` is row `tg b` of Kraus operator `kr b`. -/
def adjoint (V : κ → ω → ℝ) (kr : ω → ℕ) (tg : ω → ι) (W : ι × σ → ι × σ → ℝ) (x y : κ × σ) : ℝ :=
  ∑ a, ∑ b, V x.1 a * (if kr a = kr b then W (tg a, x.2) (tg b, y.2) else 0) * V y.1 b

variable {h : σ → σ → σ → σ → ℝ} {W W' : ι × σ → ι × σ → ℝ} {n : ℕ} {c e : ℝ}

theorem good_succ : Good h W (n + 1) c ↔ Good h (grow h W) n c := by
  constructor <;> intro H
  --> H : Good h W (n + 1) c  ⊢ Good h (grow h W) n c
  · refine (PosOn.pull H fun x : (ι × σ) × (Fin (n + 1) → σ) => (x.1.1, Fin.cons x.1.2 x.2)).eq ?_
    rintro ⟨⟨a, s⟩, x⟩ ⟨⟨b, t⟩, y⟩
    --> x : Fin (n + 1) → σ;  a : ι;  s : σ;  y : Fin (n + 1) → σ;  b : ι;  t : σ  ⊢ (long)
    simp only [chain, grow, Fin.tail_cons, Fin.cons_zero, Fin.cons_inj, Prod.mk.injEq, eq_iff_tail x y]
    by_cases h1 : a = b <;> by_cases h2 : s = t <;> by_cases h3 : Fin.tail x = Fin.tail y <;>
      simp [h1, h2, h3] <;> ring
  --> H : Good h (grow h W) n c  ⊢ Good h W (n + 1) c
  · refine (PosOn.pull H fun x : ι × (Fin (n + 2) → σ) => ((x.1, x.2 0), Fin.tail x.2)).eq ?_
    rintro ⟨a, x⟩ ⟨b, y⟩
    --> a : ι;  x : Fin (n + 2) → σ;  b : ι;  y : Fin (n + 2) → σ  ⊢ (long)
    simp only [chain, grow, Prod.mk.injEq, eq_iff_tail x y, eq_iff_tail (Fin.tail x) (Fin.tail y)]
    by_cases h1 : a = b <;> by_cases h2 : x 0 = y 0 <;>
      by_cases h3 : Fin.tail (Fin.tail x) = Fin.tail (Fin.tail y) <;> simp [h1, h2, h3] <;> ring

theorem Good.mono (H : Good h W n c) (k : Pos fun x y => W' x y + (if x = y then e else 0) - W x y) :
    Good h W' n (c - e) := by
  refine (PosOn.add H (k.lift (fun x : ι × (Fin (n + 1) → σ) => Fin.tail x.2) fun x => (x.1, x.2 0))).eq ?_
  rintro ⟨a, x⟩ ⟨b, y⟩
  --> a : ι;  x : Fin (n + 1) → σ;  b : ι;  y : Fin (n + 1) → σ  ⊢ (long)
  simp only [Prod.mk.injEq, eq_iff_tail x y]
  by_cases h1 : a = b <;> by_cases h2 : x 0 = y 0 <;> by_cases h3 : Fin.tail x = Fin.tail y <;>
    simp [h1, h2, h3] <;> ring

theorem Good.above (H : Good h W n c) (r r' : ι)
    (k : Pos fun t u => -(W (r, t) (r, u) + W (r', t) (r', u))) : Above h n c := by
  refine ((((PosOn.pull H fun x => (r, x)).add (PosOn.pull H fun x => (r', x))).add
    (k.lift (fun x : Fin (n + 1) → σ => Fin.tail x) fun x => x 0)).smul (c := 1 / 2) (by norm_num)).eq fun x y => ?_
  --> x y : Fin (n + 1) → σ  ⊢ (long)
  by_cases h3 : Fin.tail x = Fin.tail y <;> simp [h3] <;> ring

theorem good_of_above (W : ι × σ → ι × σ → ℝ) : ∃ C, ∀ n c, Above h n c → Good h W n (c - C) := by
  obtain ⟨C, hC⟩ := bounded_below W
  --> C : ℝ;  hC : Pos fun i j => W i j + if i = j then C else 0
  refine ⟨C, fun n c H => Good.mono (W := fun _ _ => 0) ?_ (by simpa using hC)⟩
  --> n : ℕ;  c : ℝ;  H : Above h n c  ⊢ Good h (fun x x_1 => 0) n c
  exact (PosOn.lift H (Prod.fst (α := ι)) Prod.snd).eq fun x y => by simp

theorem Good.coarse (H : Good h W n c) (HA : Above h n c) (V : κ → ω → ℝ) (kr : ω → ℕ) (tg : ω → ι)
    (inj : ∀ a b, kr a = kr b → tg a = tg b → a = b)
    (hV : Pos fun i j => (if i = j then 1 else 0) - ∑ b, V i b * V j b) :
    Good h (adjoint V kr tg W) n c := by
  have h1 : Pos fun x y : ω × (Fin (n + 1) → σ) =>
      (if Fin.tail x.2 = Fin.tail y.2 then if kr x.1 = kr y.1 then W (tg x.1, x.2 0) (tg y.1, y.2 0) else 0 else 0)
        + if x.1 = y.1 then chain h n x.2 y.2 - (if x.2 = y.2 then c else 0) else 0 := by
    refine (PosOn.lift H (fun x : ω × (Fin (n + 1) → σ) => kr x.1) fun x => (tg x.1, x.2)).eq ?_
    rintro ⟨a, x⟩ ⟨b, y⟩
    --> a : ω;  x : Fin (n + 1) → σ;  b : ω;  y : Fin (n + 1) → σ  ⊢ (long)
    by_cases h1 : a = b
    --> h1 : a = b  ⊢ (long)
    · simp [h1]
    --> h1 : ¬a = b  ⊢ (long)
    · by_cases h2 : kr a = kr b
      --> h2 : kr a = kr b  ⊢ (long)
      · simp [h1, h2, mt (inj a b h2) h1]
      --> h2 : ¬kr a = kr b  ⊢ (long)
      · simp [h1, h2]
  have h2 : ∀ {O : ω × (Fin (n + 1) → σ) → ω × (Fin (n + 1) → σ) → ℝ}, Pos O →
      Pos fun x y : κ × (Fin (n + 1) → σ) => ∑ a, ∑ b, V x.1 a * O (a, x.2) (b, y.2) * V y.1 b := fun hO =>
    (hO.conj univ fun (x : κ × (Fin (n + 1) → σ)) i => if x.2 = i.2 then V x.1 i.1 else 0).eq fun x y => by
      --> O✝ : ω × (Fin (n + 1) → σ) → ω × (Fin (n + 1) → σ) → ℝ;  hO : Pos O✝;  x y : κ × (Fin (n + 1) → σ)
      --> ⊢ ∑ a, ∑ b, V x.1 a * O✝ (a, x.2) (b, y.2) * V y.1 b = ∑ i, ∑ j, (if x.2 = i.2 then V x.1 i.1 else 0) * O✝ i j * if y.2 = j.2 then V y.1 j.1 else 0
      simp [Fintype.sum_prod_type]
  refine ((h2 h1).add (hV.tensor (fun i j => by simp [eq_comm, mul_comm]) HA)).eq ?_
  rintro ⟨i, x⟩ ⟨j, y⟩
  --> i : κ;  x : Fin (n + 1) → σ;  j : κ;  y : Fin (n + 1) → σ  ⊢ (long)
  simp only [adjoint]
  have h3 : ∀ g : ℝ, ∑ a, ∑ b, V i a * (if a = b then g else 0) * V j b = (∑ b, V i b * V j b) * g := by
    simp [sum_mul, mul_right_comm]
  specialize h3 (chain h n x y - if x = y then c else 0)
  --> h3 : ∑ a, ∑ b, (V i a * if a = b then chain h n x y - if x = y then c else 0 else 0) * V j b = (∑ b, V i b * V j b) * (chain h n x y - if x = y then c else 0)
  --> ⊢ (long)
  rw [← boole_mul (i = j)]
  simp only [mul_add, add_mul, sum_add_distrib]
  by_cases h4 : Fin.tail x = Fin.tail y <;>
    simp only [h4, if_true, if_false, mul_zero, zero_mul, sum_const_zero] <;> linarith!

/-- A feasible point of the dual of the relaxation bounds chains of every length. -/
theorem lower_bound (X : ι × σ → ι × σ → ℝ) (V : ι × σ → ω → ℝ) (kr : ω → ℕ) (tg : ω → ι) (r r' : ι)
    (inj : ∀ a b, kr a = kr b → tg a = tg b → a = b)
    (hV : Pos fun a b => (if a = b then 1 else 0) - ∑ i, V i a * V i b)
    (hr : Pos fun t u => -(X (r, t) (r, u) + X (r', t) (r', u)))
    (hZ : Pos fun x y => grow h X x y - adjoint V kr tg X x y) : ∃ c, ∀ n, Above h n c := by
  obtain ⟨C, hC⟩ := good_of_above (h := h) X
  --> C : ℝ;  hC : ∀ (n : ℕ) (c : ℝ), Above h n c → Good h X n (c - C)
  refine ⟨0 - C, fun n => Good.above (W := X) ?_ r r' hr⟩
  --> n : ℕ  ⊢ Good h X n (0 - C)
  induction n with
  --> ⊢ Good h X 0 (0 - C)
  | zero => exact hC 0 0 fun x => by simp [chain]
  | succ n H =>
    --> H : Good h X n (0 - C)  ⊢ Good h X (n + 1) (0 - C)
    rw [good_succ, ← sub_zero (0 - C)]
    --> ⊢ Good h (grow h X) n (0 - C - 0)
    exact (H.coarse (H.above r r' hr) V kr tg inj (contraction_transpose V hV)).mono (by simpa using hZ)

/-- The matrix product state `A` has an energy of at most `e` per bond. -/
theorem upper_bound [Nonempty σ] (A : ι × σ → ι → ℝ) (Y : ι → ι → ℝ) (U : ι × σ → ι × σ → ℝ) (r : ι × σ)
    (hA : Pos fun a b => (if a = b then 1 else 0) - ∑ i, A i a * A i b)
    (hr : Pos fun t u => -(grow h U (r, t) (r, u) + grow h U (r, t) (r, u)))
    (hU : Pos fun x y => U x y - (if x.2 = y.2 then Y x.1 y.1 else 0)
      - ∑ s, ∑ p, h s x.2 p y.2 * ∑ c, A (c, s) x.1 * A (c, p) y.1)
    (hY : Pos fun a b => Y a b + (if a = b then e else 0) - ∑ i, ∑ j, A i a * U i j * A j b) :
    ∃ C, ∀ n c, Above h n c → c ≤ n * e + C := by
  obtain ⟨C, hC⟩ := good_of_above (h := h) U
  --> C : ℝ;  hC : ∀ (n : ℕ) (c : ℝ), Above h n c → Good h U n (c - C)
  have key : ∀ n c, Good h U n c → c ≤ n * e + U r r := by
    intro n
    --> n : ℕ  ⊢ ∀ (c : ℝ), Good h U n c → c ≤ ↑n * e + U r r
    induction n with
    | zero =>
      --> ⊢ ∀ (c : ℝ), Good h U 0 c → c ≤ ↑0 * e + U r r
      intro c H
      --> c : ℝ;  H : Good h U 0 c
      have := PosOn.pull H (fun _ : Unit => (r.1, fun _ => r.2)) fun _ => 1
      --> this : 0 ≤ ∑ i, ∑ j, 1 * (fun a b => (if Fin.tail (r.1, fun x => r.2).2 = Fin.tail (r.1, fun x => r.2).2 then U ((r.1, fun x => r.2).1, (r.1, fun x => r.2).2 0) ((r.1, fun x => r.2).1, (r.1, fun x => r.2).2 0) else 0) + if (r.1, fun x => r.2).1 = (r.1, fun x => r.2).1 then chain h 0 (r.1, fun x => r.2).2 (r.1, fun x => r.2).2 - if (r.1, fun x => r.2).2 = (r.1, fun x => r.2).2 then c else 0 else 0) i j * 1
      simpa [chain] using this
    | succ n ih =>
      --> ih : ∀ (c : ℝ), Good h U n c → c ≤ ↑n * e + U r r
      --> ⊢ ∀ (c : ℝ), Good h U (n + 1) c → c ≤ ↑(n + 1) * e + U r r
      intro c H
      --> c : ℝ;  H : Good h U (n + 1) c
      rw [good_succ] at H
      --> H : Good h (grow h U) n c
      have H' := H.coarse (H.above r r hr) (fun a i => A i a) (fun _ => 0) id (fun _ _ _ k => k) hA
      --> H' : Good h (adjoint (fun a i => A i a) (fun x => 0) id (grow h U)) n c
      have := ih (c - e) <| H'.mono <| (hU.add (hY.lift (Prod.snd (β := σ)) Prod.fst)).eq ?_
      --> this : c - e ≤ ↑n * e + U r r
      · push_cast; /-> ⊢ c ≤ (↑n + 1) * e + U r r -/ linarith
      --> ⊢ ∀ (i j : ι × σ), (U i j + if i = j then e else 0) - adjoint (fun a i => A i a) (fun x => 0) id (grow h U) i j = (U i j - if i.2 = j.2 then Y i.1 j.1 else 0) - ∑ s, ∑ p, h s i.2 p j.2 * ∑ c, A (c, s) i.1 * A (c, p) j.1 + if i.2 = j.2 then (Y i.1 j.1 + if i.1 = j.1 then e else 0) - ∑ i_1, ∑ j_1, A i_1 i.1 * U i_1 j_1 * A j_1 j.1 else 0
      rintro ⟨a, t⟩ ⟨b, u⟩
      --> a : ι;  t : σ;  b : ι;  u : σ  ⊢ (long)
      have h1 : ∑ i : ι × σ, ∑ j : ι × σ, A i a * (if i.1 = j.1 then h i.2 t j.2 u else 0) * A j b
          = ∑ s, ∑ p, h s t p u * ∑ c, A (c, s) a * A (c, p) b := by
        simp only [Fintype.sum_prod_type_right, mul_ite, ite_mul, mul_zero, zero_mul, sum_ite_eq, mem_univ,
          if_true, mul_sum]
        --> ⊢ ∑ x, ∑ x_1, ∑ x_2, A (x_1, x) a * h x t x_2 u * A (x_1, x_2) b = ∑ x, ∑ x_1, ∑ i, h x t x_1 u * (A (i, x) a * A (i, x_1) b)
        refine sum_congr rfl fun s _ => ?_
        --> s : σ;  x✝ : s ∈ univ
        --> ⊢ ∑ x, ∑ x_1, A (x, s) a * h s t x_1 u * A (x, x_1) b = ∑ x, ∑ i, h s t x u * (A (i, s) a * A (i, x) b)
        rw [sum_comm]; /-> ⊢ ∑ y, ∑ x, A (x, s) a * h s t y u * A (x, y) b = ∑ x, ∑ i, h s t x u * (A (i, s) a * A (i, x) b) -/ exact sum_congr rfl fun p _ => sum_congr rfl fun c _ => by ring
      simp only [adjoint, grow, id, if_true, mul_add, add_mul, sum_add_distrib, h1, Prod.mk.injEq]
      --> ⊢ (U (a, t) (b, u) + if a = b ∧ t = u then e else 0) - (∑ x, ∑ x_1, (A x a * if t = u then U x x_1 else 0) * A x_1 b + ∑ s, ∑ p, h s t p u * ∑ c, A (c, s) a * A (c, p) b) = (U (a, t) (b, u) - if t = u then Y a b else 0) - ∑ s, ∑ p, h s t p u * ∑ c, A (c, s) a * A (c, p) b + if t = u then (Y a b + if a = b then e else 0) - ∑ x, ∑ x_1, A x a * U x x_1 * A x_1 b else 0
      by_cases h2 : t = u <;> simp [h2]; /-> h2 : t = u  ⊢ (U (a, u) (b, u) + if a = b then e else 0) - (… + ∑ x, ∑ x_1, h x u x_1 u * ∑ c, A (c, x) a * A (c, x_1) b) = U (a, u) (b, u) - Y a b - ∑ x, ∑ x_1, h x u x_1 u * ∑ c, A (c, x) a * A (c, x_1) b + ((Y a b + if a = b then e else 0) - ∑ x, ∑ x_1, A x a * U x x_1 * A x_1 b) -/ ring
  exact ⟨U r r + C, fun n c H => by linarith [key n _ (hC n c H)]⟩

theorem chain_shift (τ : σ → ℝ) (x y : Fin (n + 1) → σ) :
    chain (fun s t p u => h s t p u + if s = p ∧ t = u then τ s - τ t - e else 0) n x y
      = chain h n x y + if x = y then τ (x 0) - τ (x (Fin.last n)) - n * e else 0 := by
  induction n with
  --> x y : Fin (0 + 1) → σ
  --> ⊢ chain … 0 x y = chain h 0 x y + if x = y then τ (x 0) - τ (x (Fin.last 0)) - ↑0 * e else 0
  | zero => simp [chain]
  | succ n ih =>
    --> ih : ∀ (x y : Fin (n + 1) → σ), chain (fun s t p u => h s t p u + if s = p ∧ t = u then τ s - τ t - e else 0) n x y = chain h n x y + if x = y then τ (x 0) - τ (x (Fin.last n)) - ↑n * e else 0
    --> x y : Fin (n + 1 + 1) → σ
    --> ⊢ chain … (n + 1) x y = chain h (n + 1) x y + if x = y then τ (x 0) - τ (x (Fin.last (n + 1))) - ↑(n + 1) * e else 0
    simp only [chain, ih, eq_iff_tail x y, eq_iff_tail (Fin.tail x) (Fin.tail y)]
    rw [show Fin.tail x (Fin.last n) = x (Fin.last (n + 1)) from rfl]
    by_cases h1 : x 0 = y 0 <;> by_cases h2 : Fin.tail x 0 = Fin.tail y 0 <;>
      by_cases h3 : Fin.tail (Fin.tail x) = Fin.tail (Fin.tail y) <;> simp [h1, h2, h3]
    --> h1 : x 0 = y 0;  h2 : Fin.tail x 0 = Fin.tail y 0;  h3 : Fin.tail (Fin.tail x) = Fin.tail (Fin.tail y)
    --> ⊢ h (y 0) (Fin.tail y 0) (y 0) (Fin.tail y 0) + (τ (y 0) - τ (Fin.tail y 0) - e) + (chain h n (Fin.tail x) (Fin.tail y) + (τ (Fin.tail y 0) - τ (x (Fin.last (n + 1))) - ↑n * e)) = h (y 0) (Fin.tail y 0) (y 0) (Fin.tail y 0) + chain h n (Fin.tail x) (Fin.tail y) + (τ (y 0) - τ (x (Fin.last (n + 1))) - (↑n + 1) * e)
    ring

theorem above_of_shift (τ : σ → ℝ)
    (H : ∃ c, ∀ n, Above (fun s t p u => h s t p u + if s = p ∧ t = u then τ s - τ t - e else 0) n c) :
    ∃ C, ∀ n : ℕ, Above h n (n * e - C) := by
  obtain ⟨c, H⟩ := H
  --> c : ℝ
  --> H : ∀ (n : ℕ), Above (fun s t p u => h s t p u + if s = p ∧ t = u then τ s - τ t - e else 0) n c
  obtain ⟨b, hb⟩ := Finite.exists_le fun p : σ × σ => τ p.1 - τ p.2
  --> b : ℝ;  hb : ∀ (i : σ × σ), τ i.1 - τ i.2 ≤ b
  refine ⟨b - c, fun n => (PosOn.add (H n) (pos_diag (fun x => b - (τ (x 0) - τ (x (Fin.last n))))
    fun x => sub_nonneg.2 (hb (_, _)))).eq fun x y => ?_⟩
  --> n : ℕ;  x y : Fin (n + 1) → σ
  --> ⊢ (chain h n x y - if x = y then ↑n * e - (b - c) else 0) = (chain (fun s t p u => h s t p u + if s = p ∧ t = u then τ s - τ t - e else 0) n x y - if x = y then c else 0) + if x = y then b - (τ (x 0) - τ (x (Fin.last n))) else 0
  simp only [chain_shift]; /-> ⊢ … = ((chain h n x y + if x = y then τ (x 0) - τ (x (Fin.last n)) - ↑n * e else 0) - if x = y then c else 0) + … -/ split_ifs <;> ring

/-- The sign `g` on every second site. -/
def stagger (g : σ → ℝ) : (n : ℕ) → Bool → (Fin n → σ) → ℝ
  | 0, _, _ => 1
  | n + 1, b, x => (if b then g (x 0) else 1) * stagger g n (!b) (Fin.tail x)

theorem Above.rotate {h' : σ → σ → σ → σ → ℝ} {S : ℝ} (H : Above h n c) (g : σ → ℝ) (hS : 0 ≤ S)
    (hg : ∀ s, g s * g s = 1) (h1 : ∀ s t p u, h' s t p u = S * (g s * g p * h s t p u))
    (h2 : ∀ s t p u, h' s t p u = S * (g t * g u * h s t p u)) : Above h' n (S * c) := by
  have sq : ∀ n b x, stagger g n b x * stagger g n b x = 1 := by
    intro n
    --> H : Above h n✝ c  ⊢ ∀ (b : Bool) (x : Fin n → σ), stagger g n b x * stagger g n b x = 1
    induction n with
    --> H : Above h n c  ⊢ ∀ (b : Bool) (x : Fin 0 → σ), stagger g 0 b x * stagger g 0 b x = 1
    | zero => simp [stagger]
    --> ih : ∀ (b : Bool) (x : Fin n → σ), stagger g n b x * stagger g n b x = 1
    --> ⊢ ∀ (b : Bool) (x : Fin (n + 1) → σ), stagger g (n + 1) b x * stagger g (n + 1) b x = 1
    | succ n ih => intro b x; rw [stagger, mul_mul_mul_comm, ih]; /-> b : Bool;  x : Fin (n + 1) → σ  ⊢ ((if b = true then g (x 0) else 1) * if b = true then g (x 0) else 1) * 1 = 1 -/ cases b <;> simp [hg]
  have key : ∀ n b x y, chain h' n x y = S * (stagger g (n + 1) b x * stagger g (n + 1) b y * chain h n x y) := by
    intro n
    --> H : Above h n✝ c  ⊢ ∀ (b : Bool) (x y : Fin (n + 1) → σ), …
    induction n with
    --> H : Above h n c
    --> ⊢ ∀ (b : Bool) (x y : Fin (0 + 1) → σ), chain h' 0 x y = S * (stagger g (0 + 1) b x * stagger g (0 + 1) b y * chain h 0 x y)
    | zero => simp [chain]
    | succ n ih =>
      --> ih : ∀ (b : Bool) (x y : Fin (n + 1) → σ), chain h' n x y = S * (stagger g (n + 1) b x * stagger g (n + 1) b y * chain h n x y)
      --> ⊢ ∀ (b : Bool) (x y : Fin (n + 1 + 1) → σ), chain h' (n + 1) x y = S * (stagger g (n + 1 + 1) b x * stagger g (n + 1 + 1) b y * chain h (n + 1) x y)
      intro b x y
      --> b : Bool;  x y : Fin (n + 1 + 1) → σ
      rw [chain, chain, mul_add, mul_add]
      --> ⊢ ((if Fin.tail (Fin.tail x) = Fin.tail (Fin.tail y) then h' (x 0) (Fin.tail x 0) (y 0) (Fin.tail y 0) else 0) + if x 0 = y 0 then chain h' n (Fin.tail x) (Fin.tail y) else 0) = S * (… * if Fin.tail (Fin.tail x) = Fin.tail (Fin.tail y) then h (x 0) (Fin.tail x 0) (y 0) (Fin.tail y 0) else 0) + S * (stagger g (n + 1 + 1) b x * stagger g (n + 1 + 1) b y * if x 0 = y 0 then chain h n (Fin.tail x) (Fin.tail y) else 0)
      congr 1 <;> split_ifs with k
      --> k : Fin.tail (Fin.tail x) = Fin.tail (Fin.tail y)
      --> ⊢ h' (x 0) (Fin.tail x 0) (y 0) (Fin.tail y 0) = S * (stagger g (n + 1 + 1) b x * stagger g (n + 1 + 1) b y * h (x 0) (Fin.tail x 0) (y 0) (Fin.tail y 0))
      · have := sq n b (Fin.tail (Fin.tail y))
        --> this : stagger g n b (Fin.tail (Fin.tail y)) * stagger g n b (Fin.tail (Fin.tail y)) = 1
        cases b
        --> this : stagger g n false (Fin.tail (Fin.tail y)) * stagger g n false (Fin.tail (Fin.tail y)) = 1
        --> ⊢ … = S * (stagger g (n + 1 + 1) false x * stagger g (n + 1 + 1) false y * …)
        · simp only [stagger, k, h2, Bool.not_false, Bool.not_true, if_true, Bool.false_eq_true, if_false]; /-> ⊢ S * (g (Fin.tail x 0) * g (Fin.tail y 0) * …) = S * (1 * (g (Fin.tail x 0) * stagger g n false (Fin.tail (Fin.tail y))) * (1 * (g (Fin.tail y 0) * stagger g n false (Fin.tail (Fin.tail y)))) * h (x 0) (Fin.tail x 0) (y 0) (Fin.tail y 0)) -/ grind
        --> this : stagger g n true (Fin.tail (Fin.tail y)) * stagger g n true (Fin.tail (Fin.tail y)) = 1
        --> ⊢ … = S * (stagger g (n + 1 + 1) true x * stagger g (n + 1 + 1) true y * …)
        · simp only [stagger, k, h1, Bool.not_false, Bool.not_true, if_true, Bool.false_eq_true, if_false]; /-> ⊢ S * (g (x 0) * g (y 0) * …) = S * (g (x 0) * (1 * stagger g n true (Fin.tail (Fin.tail y))) * (g (y 0) * (1 * stagger g n true (Fin.tail (Fin.tail y)))) * h (x 0) (Fin.tail x 0) (y 0) (Fin.tail y 0)) -/ grind
      --> k : ¬Fin.tail (Fin.tail x) = Fin.tail (Fin.tail y)
      --> ⊢ 0 = S * (stagger g (n + 1 + 1) b x * stagger g (n + 1 + 1) b y * 0)
      · simp
      --> k : x 0 = y 0  ⊢ … = S * (… * chain h n (Fin.tail x) (Fin.tail y))
      · have := hg (y 0)
        --> this : g (y 0) * g (y 0) = 1
        rw [ih (!b), stagger.eq_2 g b, stagger.eq_2 g b, k]
        --> ⊢ S * (stagger g (n + 1) (!b) (Fin.tail x) * stagger g (n + 1) (!b) (Fin.tail y) * chain h n (Fin.tail x) (Fin.tail y)) = S * ((if b = true then g (y 0) else 1) * stagger g (n + 1) (!b) (Fin.tail x) * ((if b = true then g (y 0) else 1) * stagger g (n + 1) (!b) (Fin.tail y)) * chain h n (Fin.tail x) (Fin.tail y))
        split_ifs <;> grind
      --> k : ¬x 0 = y 0  ⊢ 0 = S * (stagger g (n + 1 + 1) b x * stagger g (n + 1 + 1) b y * 0)
      · simp
  refine ((PosOn.scale H (stagger g (n + 1) true)).smul hS).eq fun x y => ?_
  --> x y : Fin (n + 1) → σ
  --> ⊢ (chain h' n x y - if x = y then S * c else 0) = S * (stagger g (n + 1) true x * stagger g (n + 1) true y * (chain h n x y - if x = y then c else 0))
  rw [key n true]
  --> ⊢ (S * (… * chain h n x y) - if x = y then S * c else 0) = S * (stagger g (n + 1) true x * stagger g (n + 1) true y * …)
  split_ifs with k
  --> k : x = y  ⊢ … - S * c = S * (… * (chain h n x y - c))
  · rw [k, sq]; /-> ⊢ S * (1 * chain h n y y) - S * c = S * (1 * (chain h n y y - c)) -/ ring
  --> k : ¬x = y  ⊢ … - 0 = S * (… * (chain h n x y - 0))
  · ring

/-! ### Rings -/

/-- The term `h` on the sites `a` and `b`. -/
def pair {Λ : Type} [Fintype Λ] [DecidableEq Λ] (h : σ → σ → σ → σ → ℝ) (a b : Λ) (x y : Λ → σ) : ℝ :=
  if ∀ z, z ≠ a → z ≠ b → x z = y z then h (x a) (x b) (y a) (y b) else 0

theorem ite_iff {p q : Prop} {_ : Decidable p} {_ : Decidable q} {a : ℝ} (h : p ↔ q) :
    (if p then a else 0) = if q then a else 0 := if_congr h rfl rfl

theorem chain_eq_sum (x y : Fin (n + 1) → σ) : chain h n x y = ∑ a : Fin n, pair h a.castSucc a.succ x y := by
  induction n with
  --> x y : Fin (0 + 1) → σ  ⊢ chain h 0 x y = ∑ a, pair h a.castSucc a.succ x y
  | zero => simp [chain]
  | succ n ih =>
    --> ih : ∀ (x y : Fin (n + 1) → σ), chain h n x y = ∑ a, pair h a.castSucc a.succ x y
    --> x y : Fin (n + 1 + 1) → σ  ⊢ chain h (n + 1) x y = ∑ a, pair h a.castSucc a.succ x y
    rw [chain, Fin.sum_univ_succ, ih]
    --> ⊢ ((if Fin.tail (Fin.tail x) = Fin.tail (Fin.tail y) then h (x 0) (Fin.tail x 0) (y 0) (Fin.tail y 0) else 0) + if x 0 = y 0 then ∑ a, pair h a.castSucc a.succ (Fin.tail x) (Fin.tail y) else 0) = pair h (Fin.castSucc 0) (Fin.succ 0) x y + ∑ i, pair h i.succ.castSucc i.succ.succ x y
    congr 1
    --> ⊢ (if Fin.tail (Fin.tail x) = Fin.tail (Fin.tail y) then h (x 0) (Fin.tail x 0) (y 0) (Fin.tail y 0) else 0) = pair h (Fin.castSucc 0) (Fin.succ 0) x y
    · refine ite_iff ?_
      --> ⊢ … ↔ ∀ (z : Fin (n + 1 + 1)), z ≠ Fin.castSucc 0 → z ≠ Fin.succ 0 → x z = y z
      rw [Fin.forall_fin_succ, Fin.forall_fin_succ, funext_iff]
      --> ⊢ (∀ (x_1 : Fin n), Fin.tail (Fin.tail x) x_1 = Fin.tail (Fin.tail y) x_1) ↔ (0 ≠ Fin.castSucc 0 → 0 ≠ Fin.succ 0 → x 0 = y 0) ∧ (Fin.succ 0 ≠ Fin.castSucc 0 → Fin.succ 0 ≠ Fin.succ 0 → x (Fin.succ 0) = y (Fin.succ 0)) ∧ ∀ (i : Fin n), i.succ.succ ≠ Fin.castSucc 0 → i.succ.succ ≠ Fin.succ 0 → x i.succ.succ = y i.succ.succ
      simp [Fin.tail, -Fin.succ_zero_eq_one, -Fin.succ_zero_eq_one']
    --> ⊢ (if x 0 = y 0 then … else 0) = …
    · rw [ite_sum_zero]
      --> ⊢ (∑ x_1, if x 0 = y 0 then pair h x_1.castSucc x_1.succ (Fin.tail x) (Fin.tail y) else 0) = …
      refine sum_congr rfl fun a _ => ?_
      --> a : Fin n;  x✝ : a ∈ univ
      --> ⊢ (if x 0 = y 0 then pair h a.castSucc a.succ (Fin.tail x) (Fin.tail y) else 0) = pair h a.succ.castSucc a.succ.succ x y
      rw [pair, ← ite_and, ← Fin.succ_castSucc]
      --> ⊢ (if x 0 = y 0 ∧ ∀ (z : Fin (n + 1)), z ≠ a.castSucc → z ≠ a.succ → Fin.tail x z = Fin.tail y z then h (Fin.tail x a.castSucc) (Fin.tail x a.succ) (Fin.tail y a.castSucc) (Fin.tail y a.succ) else 0) = pair h a.castSucc.succ a.succ.succ x y
      refine ite_iff ?_
      --> ⊢ (x 0 = y 0 ∧ …) ↔ ∀ (z : Fin (n + 1 + 1)), z ≠ a.castSucc.succ → z ≠ a.succ.succ → x z = y z
      rw [Fin.forall_fin_succ (n := n + 1)]
      --> ⊢ … ↔ (0 ≠ a.castSucc.succ → 0 ≠ a.succ.succ → x 0 = y 0) ∧ ∀ (i : Fin (n + 1)), i.succ ≠ a.castSucc.succ → i.succ ≠ a.succ.succ → x i.succ = y i.succ
      simp only [Fin.tail, ne_eq, Fin.succ_inj, (Fin.succ_ne_zero _).symm, not_false_eq_true, forall_const]

theorem pair_bounded (h : σ → σ → σ → σ → ℝ) : ∃ C, ∀ (n : ℕ) (a b : Fin n),
    Pos fun x y => pair h a b x y + if x = y then C else 0 := by
  obtain ⟨C, hC⟩ := bounded_below fun p q : σ × σ => h p.1 p.2 q.1 q.2
  --> C : ℝ;  hC : Pos fun i j => h i.1 i.2 j.1 j.2 + if i = j then C else 0
  refine ⟨C, fun n a b => (hC.lift (fun (x : Fin n → σ) (z : {z // z ≠ a ∧ z ≠ b}) => x z)
    fun x => (x a, x b)).eq fun x y => ?_⟩
  --> n : ℕ;  a b : Fin n;  x y : Fin n → σ
  --> ⊢ (pair h a b x y + if x = y then C else 0) = if (fun z => x ↑z) = fun z => y ↑z then h (x a, x b).1 (x a, x b).2 (y a, y b).1 (y a, y b).2 + if (x a, x b) = (y a, y b) then C else 0 else 0
  by_cases k : ∀ z, z ≠ a → z ≠ b → x z = y z
  --> k : ∀ (z : Fin n), z ≠ a → z ≠ b → x z = y z
  · rw [pair, if_pos k, if_pos (funext fun z : {z // z ≠ a ∧ z ≠ b} => k z z.2.1 z.2.2)]
    --> ⊢ (h (x a) (x b) (y a) (y b) + if x = y then C else 0) = …
    refine congrArg _ (if_congr ?_ rfl rfl)
    --> ⊢ x = y ↔ (x a, x b) = (y a, y b)
    rw [funext_iff, Prod.mk.injEq]; /-> ⊢ (∀ (x_1 : Fin n), x x_1 = y x_1) ↔ x a = y a ∧ x b = y b -/ grind
  --> k : ¬∀ (z : Fin n), z ≠ a → z ≠ b → x z = y z
  · rw [pair, if_neg k, if_neg (by rintro rfl; simp at k), if_neg fun e => k fun z u v => congrFun e ⟨z, u, v⟩]
    --> ⊢ 0 + 0 = 0
    simp

def ring (h : σ → σ → σ → σ → ℝ) (n : ℕ) (x y : Fin (n + 1) → σ) : ℝ := ∑ a, pair h a (a + 1) x y

def RingAbove (h : σ → σ → σ → σ → ℝ) (n : ℕ) (c : ℝ) : Prop :=
  Pos fun x y => ring h n x y - if x = y then c else 0

theorem ring_eq (x y : Fin (n + 1) → σ) : ring h n x y = chain h n x y + pair h (Fin.last n) 0 x y := by
  simp [ring, chain_eq_sum, Fin.sum_univ_castSucc]

theorem ring_of_chain (h : σ → σ → σ → σ → ℝ) : ∃ C, ∀ n c, Above h n c → ∀ b ≤ c - C, RingAbove h n b := by
  obtain ⟨C, hC⟩ := pair_bounded h
  --> C : ℝ;  hC : ∀ (n : ℕ) (a b : Fin n), Pos fun x y => pair h a b x y + if x = y then C else 0
  refine ⟨C, fun n c H b hb => ((PosOn.add H (hC _ (Fin.last n) 0)).add
    (pos_diag (fun _ => c - C - b) fun _ => by linarith)).eq fun x y => ?_⟩
  --> n : ℕ;  c : ℝ;  H : Above h n c;  b : ℝ;  hb : b ≤ c - C;  x y : Fin (n + 1) → σ
  --> ⊢ (ring h n x y - if x = y then b else 0) = (chain h n x y - if x = y then c else 0) + (pair h (Fin.last n) 0 x y + if x = y then C else 0) + if x = y then c - C - b else 0
  rw [ring_eq]; /-> ⊢ (chain h n x y + pair h (Fin.last n) 0 x y - if x = y then b else 0) = … -/ split_ifs <;> ring

theorem chain_of_ring (h : σ → σ → σ → σ → ℝ) : ∃ C, ∀ n c, RingAbove h n c → Above h n (c - C) := by
  obtain ⟨C, hC⟩ := pair_bounded fun s t p u => -h s t p u
  --> C : ℝ
  --> hC : ∀ (n : ℕ) (a b : Fin n), Pos fun x y => pair (fun s t p u => -h s t p u) a b x y + if x = y then C else 0
  refine ⟨C, fun n c H => (PosOn.add H (hC _ (Fin.last n) 0)).eq fun x y => ?_⟩
  --> n : ℕ;  c : ℝ;  H : RingAbove h n c;  x y : Fin (n + 1) → σ
  --> ⊢ (chain h n x y - if x = y then c - C else 0) = (ring h n x y - if x = y then c else 0) + (pair (fun s t p u => -h s t p u) (Fin.last n) 0 x y + if x = y then C else 0)
  rw [ring_eq, pair, pair]; /-> ⊢ … = ((chain h n x y + if ∀ (z : Fin (n + 1)), z ≠ Fin.last n → z ≠ 0 → x z = y z then h (x (Fin.last n)) (x 0) (y (Fin.last n)) (y 0) else 0) - if x = y then c else 0) + ((if ∀ (z : Fin (n + 1)), z ≠ Fin.last n → z ≠ 0 → x z = y z then -h (x (Fin.last n)) (x 0) (y (Fin.last n)) (y 0) else 0) + if x = y then C else 0) -/ split_ifs <;> ring

end chain

theorem mean_iff {B : Type} [Fintype B] [DecidableEq B] (A : Matrix B B ℂ) (M : B → B → ℝ)
    (e : ∀ i j, A i j = M i j) (c : ℝ) :
    (∀ ψ, IsState ψ → c ≤ mean A ψ) ↔ Pos fun i j => M i j - if i = j then c else 0 := by
  have h1 : ∀ ψ, mean A ψ = ∑ i, ∑ j, (ψ i).re * M i j * (ψ j).re + ∑ i, ∑ j, (ψ i).im * M i j * (ψ j).im := by
    intro ψ
    --> ψ : B → ℂ
    simp [mean, dotProduct, Matrix.mulVec, e, mul_sum, sum_add_distrib, mul_assoc]
  have h2 : ∀ x : B → ℝ, ∑ i, ∑ j, x i * (M i j - if i = j then c else 0) * x j
      = ∑ i, ∑ j, x i * M i j * x j - c * ∑ i, x i ^ 2 := by
    intro x
    --> x : B → ℝ
    simp only [mul_sub, sub_mul, sum_sub_distrib, mul_sum]
    --> ⊢ ∑ x_1, ∑ x_2, x x_1 * M x_1 x_2 * x x_2 - ∑ x_1, ∑ x_2, (x x_1 * if x_1 = x_2 then c else 0) * x x_2 = ∑ i, ∑ j, x i * M i j * x j - ∑ i, c * x i ^ 2
    exact congrArg _ (sum_congr rfl fun i _ => by simp; /-> i : B;  x✝ : i ∈ univ  ⊢ x i * c * x i = c * x i ^ 2 -/ ring)
  constructor
  --> ⊢ (∀ (ψ : B → ℂ), IsState ψ → c ≤ mean A ψ) → Pos fun i j => M i j - if i = j then c else 0
  · intro H x
    --> H : ∀ (ψ : B → ℂ), IsState ψ → c ≤ mean A ψ;  x : B → ℝ
    --> ⊢ 0 ≤ ∑ i, ∑ j, x i * (fun i j => M i j - if i = j then c else 0) i j * x j
    rw [h2]
    --> ⊢ 0 ≤ ∑ i, ∑ j, x i * M i j * x j - c * ∑ i, x i ^ 2
    rcases (sum_nonneg fun i _ => sq_nonneg (x i) : 0 ≤ ∑ i, x i ^ 2).eq_or_lt with k | k
    --> k : 0 = ∑ i, x i ^ 2
    · have : ∀ i, x i = 0 := by simpa using (sum_eq_zero_iff_of_nonneg fun i _ => sq_nonneg (x i)).1 k.symm
      simp [this]
    --> k : 0 < ∑ i, x i ^ 2
    obtain ⟨t, ht⟩ : ∃ t : ℝ, t ^ 2 * ∑ i, x i ^ 2 = 1 :=
      ⟨√(∑ i, x i ^ 2)⁻¹, by rw [Real.sq_sqrt (by positivity), inv_mul_cancel₀ k.ne']⟩
    have := H (fun i => ((t * x i : ℝ) : ℂ)) (by simpa [IsState, mul_pow, mul_sum] using ht)
    --> this : c ≤ mean A fun i => ↑(t * x i)
    have h3 : ∑ i, ∑ j, t * x i * M i j * (t * x j) = t ^ 2 * ∑ i, ∑ j, x i * M i j * x j := by
      simp only [mul_sum]; /-> ⊢ ∑ i, ∑ j, t * x i * M i j * (t * x j) = ∑ x_1, ∑ i, t ^ 2 * (x x_1 * M x_1 i * x i) -/ exact sum_congr rfl fun i _ => sum_congr rfl fun j _ => by ring
    simp only [h1, Complex.ofReal_re, Complex.ofReal_im, mul_zero, sum_const_zero, add_zero, h3] at this
    --> this : c ≤ t ^ 2 * ∑ i, ∑ j, x i * M i j * x j
    have := mul_le_mul_of_nonneg_right this k.le
    --> this : c * ∑ i, x i ^ 2 ≤ (t ^ 2 * ∑ i, ∑ j, x i * M i j * x j) * ∑ i, x i ^ 2
    rw [mul_right_comm, ht] at this
    --> this : c * ∑ i, x i ^ 2 ≤ 1 * ∑ i, ∑ j, x i * M i j * x j
    linarith
  --> ⊢ (Pos fun i j => M i j - if i = j then c else 0) → ∀ (ψ : B → ℂ), IsState ψ → c ≤ mean A ψ
  · intro H ψ hψ
    --> H : Pos fun i j => M i j - if i = j then c else 0;  ψ : B → ℂ;  hψ : IsState ψ
    have a := H fun i => (ψ i).re
    --> a : 0 ≤ ∑ i, ∑ j, (ψ i).re * (fun i j => M i j - if i = j then c else 0) i j * (ψ j).re
    have b := H fun i => (ψ i).im
    --> b : 0 ≤ ∑ i, ∑ j, (ψ i).im * (fun i j => M i j - if i = j then c else 0) i j * (ψ j).im
    rw [h2] at a b
    --> a : 0 ≤ ∑ i, ∑ j, (ψ i).re * M i j * (ψ j).re - c * ∑ i, (ψ i).re ^ 2
    --> b : 0 ≤ ∑ i, ∑ j, (ψ i).im * M i j * (ψ j).im - c * ∑ i, (ψ i).im ^ 2
    have : ∑ i, (ψ i).re ^ 2 + ∑ i, (ψ i).im ^ 2 = 1 := by
      rw [← sum_add_distrib, ← hψ]
      --> ⊢ ∑ x, ((ψ x).re ^ 2 + (ψ x).im ^ 2) = ∑ s, ‖ψ s‖ ^ 2
      exact sum_congr rfl fun i _ => by rw [Complex.sq_norm, Complex.normSq_apply]; /-> i : B;  x✝ : i ∈ univ  ⊢ (ψ i).re ^ 2 + (ψ i).im ^ 2 = (ψ i).re * (ψ i).re + (ψ i).im * (ψ i).im -/ ring
    rw [h1]; /-> ⊢ c ≤ ∑ i, ∑ j, (ψ i).re * M i j * (ψ j).re + ∑ i, ∑ j, (ψ i).im * M i j * (ψ j).im -/ linear_combination a + b - c * this

open Numerics

/-! ### The Hamiltonian of the problem -/

theorem d_eq : d = twoS + 1 := rfl

theorem D_eq : D = singleIon := by norm_num [D, singleIon]

/-- The bond term, before the rotation. -/
def plain (s t p u : ℕ) : ℝ :=
  (if s = p ∧ t = u then mz s * mz t + D * (mz t * mz t) else 0)
    + (if s = p + 1 ∧ u = t + 1 then hop p t else 0) + (if p = s + 1 ∧ t = u + 1 then hop s u else 0)

theorem spin_mul {Λ : Type} [Fintype Λ] [DecidableEq Λ] (k : Fin 3) {a b : Λ} (hab : a ≠ b)
    (x y : Λ → Fin (twoS + 1)) : (_root_.spin k a * _root_.spin k b) x y =
      if ∀ z, z ≠ a → z ≠ b → x z = y z then spinMatrix k (x a) (y a) * spinMatrix k (x b) (y b) else 0 := by
  rw [Matrix.mul_apply, sum_eq_single (Function.update x a (y a))]
  --> ⊢ _root_.spin k a x (Function.update x a (y a)) * _root_.spin k b (Function.update x a (y a)) y = …
  · have h1 : ∀ z, z ≠ a → x z = Function.update x a (y a) z := fun z hz => by simp [hz]
    have h2 : (∀ z, z ≠ b → Function.update x a (y a) z = y z) ↔ ∀ z, z ≠ a → z ≠ b → x z = y z :=
      forall_congr' fun z => by by_cases hz : z = a <;> simp [hz]
    simp only [_root_.spin, Matrix.of_apply, if_pos h1, h2]
    --> ⊢ (spinMatrix k (x a) (Function.update x a (y a) a) * if … then spinMatrix k (Function.update x a (y a) b) (y b) else 0) = if ∀ (z : Λ), z ≠ a → z ≠ b → x z = y z then … else 0
    simp [hab.symm]
  --> ⊢ ∀ b_1 ∈ univ, b_1 ≠ Function.update x a (y a) → _root_.spin k a x b_1 * _root_.spin k b b_1 y = 0
  · intro w _ hw
    --> w : Λ → Fin (twoS + 1);  a✝ : w ∈ univ;  hw : w ≠ Function.update x a (y a)
    --> ⊢ _root_.spin k a x w * _root_.spin k b w y = 0
    simp only [_root_.spin, Matrix.of_apply]
    --> ⊢ ((if ∀ (y : Λ), y ≠ a → x y = w y then spinMatrix k (x a) (w a) else 0) * if ∀ (y_1 : Λ), y_1 ≠ b → w y_1 = y y_1 then spinMatrix k (w b) (y b) else 0) = 0
    split_ifs with h1 h2 <;> try simp
    --> h1 : ∀ (y : Λ), y ≠ a → x y = w y;  h2 : ∀ (y_1 : Λ), y_1 ≠ b → w y_1 = y y_1
    --> ⊢ spinMatrix k (x a) (w a) = 0 ∨ spinMatrix k (w b) (y b) = 0
    refine absurd (funext fun z => ?_) hw
    --> z : Λ  ⊢ w z = Function.update x a (y a) z
    by_cases hz : z = a
    --> hz : z = a
    · simp [hz, h2 a hab]
    --> hz : ¬z = a
    · simp [hz, h1 z hz]
  --> ⊢ Function.update x a (y a) ∉ univ → _root_.spin k a x (Function.update x a (y a)) * _root_.spin k b (Function.update x a (y a)) y = 0
  · simp

theorem mz_eq (s : ℕ) : (mz s : ℂ) = s - twoS / 2 := by
  rw [mz, d_eq, Nat.add_sub_cancel]; push_cast; /-> ⊢ ↑s - 2 / 2 = ↑s - 2 / 2 -/ rfl

theorem spinMatrix_z (s p : Fin (twoS + 1)) : spinMatrix 2 s p = if s = p then (mz s : ℂ) else 0 := by
  rw [mz_eq]; /-> ⊢ spinMatrix 2 s p = if s = p then ↑↑s - ↑twoS / 2 else 0 -/ rfl

theorem spin_z {Λ : Type} [Fintype Λ] [DecidableEq Λ] (a : Λ) :
    _root_.spin 2 a = Matrix.diagonal fun x : Λ → Fin (twoS + 1) => (mz (x a) : ℂ) := by
  ext x y
  --> x y : Λ → Fin (twoS + 1)  ⊢ _root_.spin 2 a x y = Matrix.diagonal (fun x => ↑(mz ↑(x a))) x y
  simp only [_root_.spin, Matrix.of_apply, spinMatrix_z, Matrix.diagonal_apply, ← ite_and]
  --> ⊢ (if (∀ (y_1 : Λ), y_1 ≠ a → x y_1 = y y_1) ∧ x a = y a then ↑(mz ↑(x a)) else 0) = if x = y then ↑(mz ↑(x a)) else 0
  refine if_congr ?_ rfl rfl
  --> ⊢ (∀ (y_1 : Λ), y_1 ≠ a → x y_1 = y y_1) ∧ x a = y a ↔ x = y
  rw [funext_iff]; /-> ⊢ (∀ (y_1 : Λ), y_1 ≠ a → x y_1 = y y_1) ∧ x a = y a ↔ ∀ (x_1 : Λ), x x_1 = y x_1 -/ grind

theorem plain_eq (s t p u : Fin (twoS + 1)) : (plain s t p u : ℂ) =
    ∑ k, spinMatrix k s p * spinMatrix k t u + if s = p ∧ t = u then (D * (mz t * mz t) : ℂ) else 0 := by
  have real : ∀ a b, star (raising a b) = raising a b := fun a b => by
    --> a b : Fin (twoS + 1)  ⊢ star (raising a b) = raising a b
    simp only [raising, Matrix.of_apply]; /-> ⊢ star (if ↑a = ↑b + 1 then ↑√((↑↑b + 1) * (↑twoS - ↑↑b)) else 0) = if ↑a = ↑b + 1 then ↑√((↑↑b + 1) * (↑twoS - ↑↑b)) else 0 -/ split_ifs <;> simp only [Complex.star_def, Complex.conj_ofReal, map_zero]
  have key : ∀ s t p u : Fin (twoS + 1),
      ((if s.val = p + 1 ∧ u.val = t + 1 then hop p t else 0 : ℝ) : ℂ) = raising s p * raising u t / 2 := by
    intro s t p u
    have h0 : (0 : ℝ) ≤ (p.val + 1) * (twoS - p.val : ℝ) :=
      mul_nonneg (by positivity) (sub_nonneg.2 (Nat.cast_le.2 p.is_le))
    have : hop p t = √((p.val + 1) * (twoS - p.val : ℝ)) * √((t.val + 1) * (twoS - t.val : ℝ)) / 2 := by
      rw [← Real.sqrt_mul h0, hop, d_eq, Nat.add_sub_cancel]
      --> ⊢ √↑((↑p + 1) * (twoS - ↑p) * ((↑t + 1) * (twoS - ↑t))) / 2 = √((↑↑p + 1) * (↑twoS - ↑↑p) * ((↑↑t + 1) * (↑twoS - ↑↑t))) / 2
      simp only [Nat.cast_mul, Nat.cast_add, Nat.cast_one, Nat.cast_sub p.is_le, Nat.cast_sub t.is_le]
    simp only [raising, Matrix.of_apply, this, ite_and]
    --> ⊢ ↑(if ↑s = ↑p + 1 then if ↑u = ↑t + 1 then √((↑↑p + 1) * (↑twoS - ↑↑p)) * √((↑↑t + 1) * (↑twoS - ↑↑t)) / 2 else 0 else 0) = ((if ↑s = ↑p + 1 then ↑√((↑↑p + 1) * (↑twoS - ↑↑p)) else 0) * if ↑u = ↑t + 1 then ↑√((↑↑t + 1) * (↑twoS - ↑↑t)) else 0) / 2
    split_ifs <;> simp only [Complex.ofReal_zero, Complex.ofReal_div, Complex.ofReal_mul, Complex.ofReal_ofNat,
      mul_zero, zero_mul, zero_div]
  have h0 : ∀ a b, spinMatrix 0 a b = 1 / 2 * (raising a b + raising b a) := fun a b => by
    --> a b : Fin (twoS + 1)  ⊢ spinMatrix 0 a b = 1 / 2 * (raising a b + raising b a)
    rw [← real b a]; /-> ⊢ spinMatrix 0 a b = 1 / 2 * (raising a b + star (raising b a)) -/ rfl
  have h1 : ∀ a b, spinMatrix 1 a b = -Complex.I / 2 * (raising a b - raising b a) := fun a b => by
    --> a b : Fin (twoS + 1)  ⊢ spinMatrix 1 a b = -Complex.I / 2 * (raising a b - raising b a)
    rw [← real b a]; /-> ⊢ spinMatrix 1 a b = -Complex.I / 2 * (raising a b - star (raising b a)) -/ rfl
  rw [plain, Complex.ofReal_add, Complex.ofReal_add, key s t p u, key p u s t, Fin.sum_univ_three]
  --> ⊢ ↑(if ↑s = ↑p ∧ ↑t = ↑u then mz ↑s * mz ↑t + D * (mz ↑t * mz ↑t) else 0) + raising s p * raising u t / 2 + raising p s * raising t u / 2 = spinMatrix 0 s p * spinMatrix 0 t u + spinMatrix 1 s p * spinMatrix 1 t u + spinMatrix 2 s p * spinMatrix 2 t u + …
  simp only [h0, h1, spinMatrix_z, Fin.val_inj, ite_and]
  split_ifs <;> push_cast <;>
    linear_combination (-(raising s p - raising p s) * (raising t u - raising u t) / 4) * Complex.I_sq

theorem sum_bonds {Λ : Type} [Fintype Λ] [DecidableEq Λ] (f : Λ ≃ Λ) (hf : ∀ a, a ≠ f a)
    (x y : Λ → Fin (twoS + 1)) :
    (∑ a, (exchange a (f a) + singleIon • (_root_.spin 2 a * _root_.spin 2 a))) x y
      = (∑ a, pair (fun s t p u : Fin (twoS + 1) => plain s t p u) a (f a) x y : ℝ) := by
  rw [sum_add_distrib, ← f.sum_comp fun a => singleIon • (_root_.spin 2 a * _root_.spin 2 a), ← sum_add_distrib,
    Matrix.sum_apply, Complex.ofReal_sum]
  --> ⊢ ∑ c, (exchange c (f c) + singleIon • (_root_.spin 2 (f c) * _root_.spin 2 (f c))) x y = ∑ i, ↑(pair (fun s t p u => plain ↑s ↑t ↑p ↑u) i (f i) x y)
  refine sum_congr rfl fun a _ => ?_
  --> a : Λ;  x✝ : a ∈ univ
  --> ⊢ (exchange a (f a) + singleIon • (_root_.spin 2 (f a) * _root_.spin 2 (f a))) x y = ↑(pair (fun s t p u => plain ↑s ↑t ↑p ↑u) a (f a) x y)
  rw [spin_z, Matrix.diagonal_mul_diagonal]
  --> ⊢ (exchange a (f a) + singleIon • Matrix.diagonal fun i => ↑(mz ↑(i (f a))) * ↑(mz ↑(i (f a)))) x y = …
  simp only [Matrix.add_apply, exchange, Matrix.sum_apply, spin_mul _ (hf a), Matrix.smul_apply,
    Matrix.diagonal_apply, pair]
  --> ⊢ ((∑ x_1, if ∀ (z : Λ), z ≠ a → z ≠ f a → x z = y z then spinMatrix x_1 (x a) (y a) * spinMatrix x_1 (x (f a)) (y (f a)) else 0) + singleIon • if x = y then ↑(mz ↑(x (f a))) * ↑(mz ↑(x (f a))) else 0) = ↑(if ∀ (z : Λ), z ≠ a → z ≠ f a → x z = y z then plain ↑(x a) ↑(x (f a)) ↑(y a) ↑(y (f a)) else 0)
  by_cases k : ∀ z, z ≠ a → z ≠ f a → x z = y z
  --> k : ∀ (z : Λ), z ≠ a → z ≠ f a → x z = y z
  · have : x = y ↔ x a = y a ∧ x (f a) = y (f a) := ⟨by rintro rfl; simp, fun h => funext fun z =>
      if h1 : z = a then h1 ▸ h.1 else if h2 : z = f a then h2 ▸ h.2 else k z h1 h2⟩
    simp only [if_pos k, plain_eq, this, D_eq, Complex.real_smul, mul_ite, mul_zero]
  --> k : ¬∀ (z : Λ), z ≠ a → z ≠ f a → x z = y z
  · have : x ≠ y := by rintro rfl; /-> k : ¬∀ (z : Λ), z ≠ a → z ≠ f a → x z = x z  ⊢ False -/ simp at k
    simp only [if_neg k, if_neg this]; /-> ⊢ ∑ x, 0 + singleIon • 0 = ↑0 -/ simp

theorem claim_iff (n : ℕ) (c : ℝ) : (∀ ψ, IsState ψ → c ≤ mean (hamiltonian (n + 2)) ψ) ↔
    RingAbove (fun s t p u : Fin d => plain s t p u) (n + 1) c :=
  mean_iff _ _ (sum_bonds (Equiv.addRight (1 : Fin (n + 2))) fun a => by simp) c

theorem plain_rotated (hS : 0 < S) (s t p u : ℕ) : plain s t p u = S * ((-1) ^ s * (-1) ^ p * bond s t p u) ∧
    plain s t p u = S * ((-1) ^ t * (-1) ^ u * bond s t p u) := by
  have h : ∀ k : ℕ, (-1 : ℝ) ^ k * (-1) ^ k = 1 := fun k => by rw [← mul_pow]; /-> k : ℕ  ⊢ (-1 * -1) ^ k = 1 -/ simp
  have e : ∀ a b : ℝ, S * (a * (b / S)) = a * b := fun a b => by field_simp
  simp only [plain, bond, e]
  split_ifs with h1 h2 h3 h3 h2 h3 h3 <;> first | omega | simp [*, pow_succ]

theorem claim_of_chain (hS : 0 < S) (b : ℝ)
    (H : ∃ C, ∀ n : ℕ, Above (fun s t p u : Fin d => bond s t p u) n (n * (lower / S) - C))
    (hb : b < lower) : Claim b := by
  obtain ⟨C, H⟩ := H
  --> C : ℝ;  H : ∀ (n : ℕ), Above (fun s t p u => bond ↑s ↑t ↑p ↑u) n (↑n * (lower / S) - C)
  obtain ⟨C', H'⟩ := ring_of_chain fun s t p u : Fin d => plain s t p u
  --> C' : ℝ
  --> H' : ∀ (n : ℕ) (c : ℝ), Above (fun s t p u => plain ↑s ↑t ↑p ↑u) n c → ∀ b ≤ c - C', RingAbove (fun s t p u => plain ↑s ↑t ↑p ↑u) n b
  obtain ⟨N, hN⟩ := exists_nat_gt ((S * C + C' + b) / (lower - b))
  --> N : ℕ;  hN : (S * C + C' + b) / (lower - b) < ↑N
  refine Filter.eventually_atTop.2 ⟨N + 2, fun L hL _ => ?_⟩
  --> L : ℕ;  hL : N + 2 ≤ L;  x✝ : NeZero L
  --> ⊢ ∀ (ψ : (ZMod L → Fin (twoS + 1)) → ℂ), IsState ψ → ↑L * b ≤ mean (hamiltonian L) ψ
  obtain ⟨n, rfl⟩ : ∃ n, L = n + 2 := ⟨L - 2, by omega⟩
  --> ⊢ ∀ (ψ : (ZMod (n + 2) → Fin (twoS + 1)) → ℂ), IsState ψ → ↑(n + 2) * b ≤ mean (hamiltonian (n + 2)) ψ
  refine (claim_iff n _).2 (H' _ _ ((H (n + 1)).rotate (fun s => (-1) ^ s.val) hS.le
    (fun s => by rw [← mul_pow]; simp) (fun s t p u => (plain_rotated hS s t p u).1)
    fun s t p u => (plain_rotated hS s t p u).2) _ ?_)
  --> ⊢ ↑(n + 2) * b ≤ S * (↑(n + 1) * (lower / S) - C) - C'
  have h1 : (N : ℝ) ≤ n := by exact_mod_cast (by omega : N ≤ n)
  rw [div_lt_iff₀ (sub_pos.2 hb)] at hN
  --> hN : S * C + C' + b < ↑N * (lower - b)
  rw [mul_sub, mul_left_comm, mul_div_cancel₀ _ hS.ne']
  --> ⊢ ↑(n + 2) * b ≤ ↑(n + 1) * lower - S * C - C'
  push_cast; /-> ⊢ (↑n + 2) * b ≤ (↑n + 1) * lower - S * C - C' -/ nlinarith

theorem not_claim_of_chain (hS : 0 < S) (e b : ℝ)
    (H : ∃ C, ∀ n c, Above (fun s t p u : Fin d => bond s t p u) n c → c ≤ n * (e / S) + C)
    (hb : e < b) : ¬Claim b := by
  intro K
  --> K : Claim b  ⊢ False
  obtain ⟨C, H⟩ := H
  --> C : ℝ;  H : ∀ (n : ℕ) (c : ℝ), Above (fun s t p u => bond ↑s ↑t ↑p ↑u) n c → c ≤ ↑n * (e / S) + C
  obtain ⟨C', H'⟩ := chain_of_ring fun s t p u : Fin d => plain s t p u
  --> C' : ℝ
  --> H' : ∀ (n : ℕ) (c : ℝ), RingAbove (fun s t p u => plain ↑s ↑t ↑p ↑u) n c → Above (fun s t p u => plain ↑s ↑t ↑p ↑u) n (c - C')
  obtain ⟨L, K⟩ := Filter.eventually_atTop.1 K
  --> L : ℕ
  --> K : ∀ (b_1 : ℕ), L ≤ b_1 → ∀ [inst : NeZero b_1] (ψ : (ZMod b_1 → Fin (twoS + 1)) → ℂ), IsState ψ → ↑b_1 * b ≤ mean (hamiltonian b_1) ψ
  obtain ⟨N, hN⟩ := exists_nat_gt ((S * C + C' - b) / (b - e))
  --> N : ℕ;  hN : (S * C + C' - b) / (b - e) < ↑N
  have h : ∀ k : ℕ, (-1 : ℝ) ^ k * (-1) ^ k = 1 := fun k => by rw [← mul_pow]; simp
  have inv : ∀ (j k : ℕ) (x : ℝ), x = S⁻¹ * ((-1) ^ j * (-1) ^ k * (S * ((-1) ^ j * (-1) ^ k * x))) := by
    intro j k x
    --> j k : ℕ;  x : ℝ
    have := h j; have := h k; have := inv_mul_cancel₀ hS.ne'
    --> this✝¹ : (-1) ^ j * (-1) ^ j = 1;  this✝ : (-1) ^ k * (-1) ^ k = 1;  this : S⁻¹ * S = 1
    grind
  have := H _ _ ((H' _ _ ((claim_iff (L + N) _).1 (K (L + N + 2) (by omega)))).rotate (fun s => (-1) ^ s.val)
    (inv_nonneg.2 hS.le) (fun s => h s) (fun s t p u => by rw [(plain_rotated hS s t p u).1]; /-> s t p u : Fin d  ⊢ bond ↑s ↑t ↑p ↑u = S⁻¹ * ((-1) ^ ↑s * (-1) ^ ↑p * (S * ((-1) ^ ↑s * (-1) ^ ↑p * bond ↑s ↑t ↑p ↑u))) -/ exact inv ..)
    fun s t p u => by rw [(plain_rotated hS s t p u).2]; /-> s t p u : Fin d  ⊢ bond ↑s ↑t ↑p ↑u = S⁻¹ * ((-1) ^ ↑t * (-1) ^ ↑u * (S * ((-1) ^ ↑t * (-1) ^ ↑u * bond ↑s ↑t ↑p ↑u))) -/ exact inv ..)
  --> this : S⁻¹ * (↑(L + N + 2) * b - C') ≤ ↑(L + N + 1) * (e / S) + C
  rw [inv_mul_le_iff₀ hS, mul_add, mul_left_comm, mul_div_cancel₀ _ hS.ne'] at this
  --> this : ↑(L + N + 2) * b - C' ≤ ↑(L + N + 1) * e + S * C
  rw [div_lt_iff₀ (sub_pos.2 hb)] at hN
  --> hN : S * C + C' - b < ↑N * (b - e)
  push_cast at this; /-> this : (↑L + ↑N + 2) * b - C' ≤ (↑L + ↑N + 1) * e + S * C -/ nlinarith [L.cast_nonneg (α := ℝ)]

/-! ### Scalar products in fixed point -/

theorem limbs (x y : ℕ) : val x y = (((x / 134217728 % 134217728) * 2 ^ 81 + (x % 134217728) * 2 ^ 54
    + (y / 134217728 % 134217728) * 2 ^ 27 + y % 134217728 : ℕ) : ℝ) / 2 ^ 107 - 1 := by
  have h : ∀ x : ℕ, x % 18014398509481984 = (x / 134217728 % 134217728) * 134217728 + x % 134217728 := by omega
  rw [Numerics.val, h x, h y, u53, u107, one]; push_cast; /-> ⊢ (↑(x / 134217728 % 134217728) * 134217728 + ↑(x % 134217728)) * (1 / 2 ^ 53) + (↑(y / 134217728 % 134217728) * 134217728 + ↑(y % 134217728)) * (1 / 2 ^ 107) - 1 = (↑(x / 134217728 % 134217728) * 2417851639229258349412352 + ↑(x % 134217728) * 18014398509481984 + ↑(y / 134217728 % 134217728) * 134217728 + ↑(y % 134217728)) / 2 ^ 107 - 1 -/ ring

theorem passes (x xl y yl : ℕ) : ∃ p : ℕ, (val x xl + 1) * (val y yl + 1) = p / 2 ^ 214 ∧
    pass0 x y * 2 ^ 162 + pass1 x xl y yl * 2 ^ 112 + pass2 x xl y yl * 2 ^ 81 ≤ p ∧
    p ≤ pass0 x y * 2 ^ 162 + pass1 x xl y yl * 2 ^ 112 + pass2 x xl y yl * 2 ^ 81 + 2 ^ 84 ∧
    pass1 x xl y yl ≤ 9 * 2 ^ 49 ∧ pass2 x xl y yl ≤ 20 * 2 ^ 27 := by
  simp only [limbs, pass0, pass1, pass2]
  have h : ∀ x : ℕ, x % 134217728 ≤ 134217728 := by omega
  have ha0 := h (x / 134217728); have ha1 := h x; have ha2 := h (xl / 134217728); have ha3 := h xl
  --> ha0 : x / 134217728 % 134217728 ≤ 134217728;  ha1 : x % 134217728 ≤ 134217728
  --> ha2 : xl / 134217728 % 134217728 ≤ 134217728;  ha3 : xl % 134217728 ≤ 134217728  ⊢ (long)
  have hb0 := h (y / 134217728); have hb1 := h y; have hb2 := h (yl / 134217728); have hb3 := h yl
  --> hb0 : y / 134217728 % 134217728 ≤ 134217728;  hb1 : y % 134217728 ≤ 134217728
  --> hb2 : yl / 134217728 % 134217728 ≤ 134217728;  hb3 : yl % 134217728 ≤ 134217728  ⊢ (long)
  clear h
  generalize x / 134217728 % 134217728 = a0, xl / 134217728 % 134217728 = a2,
    y / 134217728 % 134217728 = b0, yl / 134217728 % 134217728 = b2 at *
  --> a0 a2 b0 b2 : ℕ;  ha0 : a0 ≤ 134217728;  ha2 : a2 ≤ 134217728;  hb0 : b0 ≤ 134217728
  --> hb2 : b2 ≤ 134217728  ⊢ (long)
  generalize x % 134217728 = a1, xl % 134217728 = a3, y % 134217728 = b1, yl % 134217728 = b3 at *
  --> a1 a3 b1 b3 : ℕ;  ha1 : a1 ≤ 134217728;  ha3 : a3 ≤ 134217728;  hb1 : b1 ≤ 134217728
  --> hb3 : b3 ≤ 134217728  ⊢ (long)
  refine ⟨a0 * b0 * 2 ^ 162 + (a0 * b1 + a1 * b0) * 2 ^ 135 + (a0 * b2 + a1 * b1 + a2 * b0) * 2 ^ 108
    + (a0 * b3 + a1 * b2 + a2 * b1 + a3 * b0) * 2 ^ 81 + (a1 * b3 + a2 * b2 + a3 * b1) * 2 ^ 54
    + (a2 * b3 + a3 * b2) * 2 ^ 27 + a3 * b3, by push_cast; ring, ?_⟩
  have h2 := add_le_add (add_le_add (Nat.mul_le_mul ha0 hb2) (Nat.mul_le_mul ha1 hb1)) (Nat.mul_le_mul ha2 hb0)
  --> h2 : a0 * b2 + a1 * b1 + a2 * b0 ≤ 134217728 * 134217728 + 134217728 * 134217728 + 134217728 * 134217728
  --> ⊢ (long)
  have h3 := add_le_add (add_le_add (add_le_add (Nat.mul_le_mul ha0 hb3) (Nat.mul_le_mul ha1 hb2))
    (Nat.mul_le_mul ha2 hb1)) (Nat.mul_le_mul ha3 hb0)
  --> h3 : a0 * b3 + a1 * b2 + a2 * b1 + a3 * b0 ≤ 134217728 * 134217728 + 134217728 * 134217728 + 134217728 * 134217728 + 134217728 * 134217728
  --> ⊢ (long)
  have h4 := add_le_add (add_le_add (Nat.mul_le_mul ha1 hb3) (Nat.mul_le_mul ha2 hb2)) (Nat.mul_le_mul ha3 hb1)
  --> h4 : a1 * b3 + a2 * b2 + a3 * b1 ≤ 134217728 * 134217728 + 134217728 * 134217728 + 134217728 * 134217728
  --> ⊢ (long)
  have h5 := add_le_add (Nat.mul_le_mul ha2 hb3) (Nat.mul_le_mul ha3 hb2)
  --> h5 : a2 * b3 + a3 * b2 ≤ 134217728 * 134217728 + 134217728 * 134217728  ⊢ (long)
  have h6 := Nat.mul_le_mul ha3 hb3
  --> h6 : a3 * b3 ≤ 134217728 * 134217728  ⊢ (long)
  generalize a0 * b0 = L0, a0 * b1 + a1 * b0 = L1, a0 * b2 + a1 * b1 + a2 * b0 = L2,
    a0 * b3 + a1 * b2 + a2 * b1 + a3 * b0 = L3, a1 * b3 + a2 * b2 + a3 * b1 = L4, a2 * b3 + a3 * b2 = L5,
    a3 * b3 = L6 at *
  --> L0 L1 L2 L3 L4 L5 L6 : ℕ
  --> h2 : L2 ≤ 134217728 * 134217728 + 134217728 * 134217728 + 134217728 * 134217728
  --> h3 : L3 ≤ 134217728 * 134217728 + 134217728 * 134217728 + 134217728 * 134217728 + 134217728 * 134217728
  --> h4 : L4 ≤ 134217728 * 134217728 + 134217728 * 134217728 + 134217728 * 134217728
  --> h5 : L5 ≤ 134217728 * 134217728 + 134217728 * 134217728;  h6 : L6 ≤ 134217728 * 134217728  ⊢ (long)
  omega

theorem dot_error (xh xl yh yl : ℕ → ℕ) {n : ℕ} {tol : ℝ} (hn : n ≤ 1000000) (ht : u52 * u52 ≤ tol) :
    |∑ i ∈ range n, val (xh i) (xl i) * val (yh i) (yl i)
      - comb (∑ i ∈ range n, pass0 (xh i) (yh i)) (∑ i ∈ range (len1 tol n), pass1 (xh i) (xl i) (yh i) (yl i))
        (∑ i ∈ range (len2 tol n), pass2 (xh i) (xl i) (yh i) (yl i))
        (∑ i ∈ range n, val (xh i) (xl i) + ∑ i ∈ range n, val (yh i) (yl i)) n| ≤ tol := by
  choose p e h1 h2 h3 h4 using fun i => passes (xh i) (xl i) (yh i) (yl i)
  --> p : ℕ → ℕ
  --> e : ∀ (i : ℕ), (Numerics.val (xh i) (xl i) + 1) * (Numerics.val (yh i) (yl i) + 1) = ↑(p i) / 2 ^ 214
  --> h1 : ∀ (i : ℕ), pass0 (xh i) (yh i) * 2 ^ 162 + pass1 (xh i) (xl i) (yh i) (yl i) * 2 ^ 112 + pass2 (xh i) (xl i) (yh i) (yl i) * 2 ^ 81 ≤ p i
  --> h2 : ∀ (i : ℕ), p i ≤ pass0 (xh i) (yh i) * 2 ^ 162 + pass1 (xh i) (xl i) (yh i) (yl i) * 2 ^ 112 + pass2 (xh i) (xl i) (yh i) (yl i) * 2 ^ 81 + 2 ^ 84
  --> h3 : ∀ (i : ℕ), pass1 (xh i) (xl i) (yh i) (yl i) ≤ 9 * 2 ^ 49
  --> h4 : ∀ (i : ℕ), pass2 (xh i) (xl i) (yh i) (yl i) ≤ 20 * 2 ^ 27
  replace e := sum_congr (s₁ := range n) rfl fun i _ => e i
  --> e : ∑ i ∈ range n, … = ∑ i ∈ range n, ↑(p i) / 2 ^ 214
  replace h1 := sum_le_sum (s := range n) fun i _ => h1 i
  --> h1 : ∑ i ∈ range n, (… + …) ≤ ∑ i ∈ range n, p i
  replace h2 := sum_le_sum (s := range n) fun i _ => h2 i
  --> h2 : ∑ i ∈ range n, p i ≤ ∑ i ∈ range n, (… + 2 ^ 84)
  replace h3 := sum_le_sum (s := range n) fun i _ => h3 i
  --> h3 : ∑ i ∈ range n, pass1 (xh i) (xl i) (yh i) (yl i) ≤ ∑ i ∈ range n, 9 * 2 ^ 49
  replace h4 := sum_le_sum (s := range n) fun i _ => h4 i
  --> h4 : ∑ i ∈ range n, pass2 (xh i) (xl i) (yh i) (yl i) ≤ ∑ i ∈ range n, 20 * 2 ^ 27
  simp only [add_mul, mul_add, mul_one, one_mul, sum_add_distrib, ← sum_div, sum_const, card_range, nsmul_eq_mul] at e
  --> e : ∑ x ∈ range n, Numerics.val (xh x) (xl x) * Numerics.val (yh x) (yl x) + ∑ x ∈ range n, Numerics.val (yh x) (yl x) + (∑ x ∈ range n, Numerics.val (xh x) (xl x) + ↑n) = (∑ i ∈ range n, ↑(p i)) / 2 ^ 214
  rw [← Nat.cast_sum] at e
  --> e : … = ↑(∑ x ∈ range n, p x) / 2 ^ 214
  simp only [sum_add_distrib, sum_const, card_range, smul_eq_mul] at h1 h2 h3 h4
  --> h1 : ∑ x ∈ range n, pass0 (xh x) (yh x) * 2 ^ 162 + ∑ x ∈ range n, pass1 (xh x) (xl x) (yh x) (yl x) * 2 ^ 112 + ∑ x ∈ range n, pass2 (xh x) (xl x) (yh x) (yl x) * 2 ^ 81 ≤ ∑ i ∈ range n, p i
  --> h2 : ∑ i ∈ range n, p i ≤ ∑ x ∈ range n, pass0 (xh x) (yh x) * 2 ^ 162 + ∑ x ∈ range n, pass1 (xh x) (xl x) (yh x) (yl x) * 2 ^ 112 + ∑ x ∈ range n, pass2 (xh x) (xl x) (yh x) (yl x) * 2 ^ 81 + n * 2 ^ 84
  --> h3 : ∑ i ∈ range n, pass1 (xh i) (xl i) (yh i) (yl i) ≤ n * (9 * 2 ^ 49)
  --> h4 : ∑ i ∈ range n, pass2 (xh i) (xl i) (yh i) (yl i) ≤ n * (20 * 2 ^ 27)
  simp only [← sum_mul] at h1 h2
  --> h1 : (∑ i ∈ range n, pass0 (xh i) (yh i)) * 2 ^ 162 + (∑ i ∈ range n, pass1 (xh i) (xl i) (yh i) (yl i)) * 2 ^ 112 + (∑ i ∈ range n, pass2 (xh i) (xl i) (yh i) (yl i)) * 2 ^ 81 ≤ ∑ i ∈ range n, p i
  --> h2 : ∑ i ∈ range n, p i ≤ (∑ i ∈ range n, pass0 (xh i) (yh i)) * 2 ^ 162 + (∑ i ∈ range n, pass1 (xh i) (xl i) (yh i) (yl i)) * 2 ^ 112 + (∑ i ∈ range n, pass2 (xh i) (xl i) (yh i) (yl i)) * 2 ^ 81 + n * 2 ^ 84
  simp only [len1, len2, apply_ite range, apply_ite fun s : Finset ℕ => ∑ i ∈ s, pass1 (xh i) (xl i) (yh i) (yl i),
    apply_ite fun s : Finset ℕ => ∑ i ∈ s, pass2 (xh i) (xl i) (yh i) (yl i), range_zero, sum_empty]
  --> ⊢ |… - comb … (if tol < ↑n * err1 then ∑ i ∈ range n, pass1 (xh i) (xl i) (yh i) (yl i) else 0) (if tol < ↑n * err2 then ∑ i ∈ range n, pass2 (xh i) (xl i) (yh i) (yl i) else 0) … n| ≤ tol
  generalize ∑ i ∈ range n, pass0 (xh i) (yh i) = s0, ∑ i ∈ range n, pass1 (xh i) (xl i) (yh i) (yl i) = s1,
    ∑ i ∈ range n, pass2 (xh i) (xl i) (yh i) (yl i) = s2, ∑ i ∈ range n, p i = P at *
  --> s0 s1 s2 P : ℕ;  e : … = ↑P / 2 ^ 214;  h3 : s1 ≤ n * (9 * 2 ^ 49);  h4 : s2 ≤ n * (20 * 2 ^ 27)
  --> h1 : s0 * 2 ^ 162 + s1 * 2 ^ 112 + s2 * 2 ^ 81 ≤ P
  --> h2 : P ≤ s0 * 2 ^ 162 + s1 * 2 ^ 112 + s2 * 2 ^ 81 + n * 2 ^ 84
  --> ⊢ |… - comb s0 (if tol < ↑n * err1 then s1 else 0) (if tol < ↑n * err2 then s2 else 0) … n| ≤ tol
  have h5 : s2 / 134217728 * 134217728 ≤ s2 := Nat.div_mul_le_self _ _
  have h6 : s2 ≤ s2 / 134217728 * 134217728 + 134217728 := (Nat.lt_div_mul_add (by norm_num)).le
  rw [← Nat.cast_le (α := ℝ)] at h1 h2 h3 h4 h5 h6 hn
  --> hn : ↑n ≤ ↑1000000;  h3 : ↑s1 ≤ ↑(n * (9 * 2 ^ 49));  h4 : ↑s2 ≤ ↑(n * (20 * 2 ^ 27))
  --> h1 : ↑(s0 * 2 ^ 162 + s1 * 2 ^ 112 + s2 * 2 ^ 81) ≤ ↑P
  --> h2 : ↑P ≤ ↑(s0 * 2 ^ 162 + s1 * 2 ^ 112 + s2 * 2 ^ 81 + n * 2 ^ 84)
  --> h5 : ↑(s2 / 134217728 * 134217728) ≤ ↑s2;  h6 : ↑s2 ≤ ↑(s2 / 134217728 * 134217728 + 134217728)
  push_cast at h1 h2 h3 h4 h5 h6 hn
  --> hn : ↑n ≤ 1000000
  --> h1 : ↑s0 * 5846006549323611672814739330865132078623730171904 + ↑s1 * 5192296858534827628530496329220096 + ↑s2 * 2417851639229258349412352 ≤ ↑P
  --> h2 : ↑P ≤ ↑s0 * 5846006549323611672814739330865132078623730171904 + ↑s1 * 5192296858534827628530496329220096 + ↑s2 * 2417851639229258349412352 + ↑n * 19342813113834066795298816
  --> h3 : ↑s1 ≤ ↑n * 5066549580791808;  h4 : ↑s2 ≤ ↑n * 2684354560
  --> h5 : ↑(s2 / 134217728) * 134217728 ≤ ↑s2;  h6 : ↑s2 ≤ ↑(s2 / 134217728) * 134217728 + 134217728
  have := s1.cast_nonneg (α := ℝ); have := s2.cast_nonneg (α := ℝ); have := n.cast_nonneg (α := ℝ)
  --> this✝¹ : 0 ≤ ↑s1;  this✝ : 0 ≤ ↑s2;  this : 0 ≤ ↑n
  rw [u52] at ht
  --> ht : 1 / 2 ^ 52 * (1 / 2 ^ 52) ≤ tol
  split_ifs with k1 k2 k2 <;> rw [err1] at k1 <;> rw [err2] at k2 <;>
    simp only [comb, u52, u102, u106, abs_le, Nat.zero_div, Nat.cast_zero] <;> constructor <;> linarith

/-- The second pass has a shortcut when both low words are zero. -/
theorem shortcut (x xl y yl : ℕ) :
    (if 18014398509481984 ≤ x ∨ 18014398509481984 ≤ y then
      pass1 x (if 18014398509481984 ≤ x then xl else 0) y (if 18014398509481984 ≤ y then yl else 0)
    else (((x / 134217728 % 134217728) * (y % 134217728) + (x % 134217728) * (y / 134217728 % 134217728))
      % 134217728 * 134217728 + (x % 134217728) * (y % 134217728)) / 16)
    = pass1 x (if 18014398509481984 ≤ x then xl else 0) y (if 18014398509481984 ≤ y then yl else 0) := by
  rw [ite_eq_left_iff, not_or]
  --> ⊢ ¬18014398509481984 ≤ x ∧ ¬18014398509481984 ≤ y → … = …
  rintro ⟨hx, hy⟩
  --> hx : ¬18014398509481984 ≤ x;  hy : ¬18014398509481984 ≤ y
  simp only [pass1, if_neg hx, if_neg hy, Nat.zero_mod, mul_zero, zero_mul, add_zero, zero_add, Nat.zero_div]

theorem u52_pos : 0 < u52 := by rw [u52]; /-> ⊢ 0 < 1 / 2 ^ 52 -/ positivity

theorem tol_le {a b : ℝ} (ha : u52 ≤ a) (hb : u52 ≤ b) : u52 * u52 ≤ a * b :=
  mul_le_mul ha hb u52_pos.le (u52_pos.le.trans ha)

/-- The error from leaving out the low words. -/
theorem rough_error (xh xl yh yl : ℕ → ℕ) {n : ℕ} {z : ℝ}
    (hz : |∑ i ∈ range n, val (xh i) 0 * val (yh i) 0 - z| ≤ u53) :
    |∑ i ∈ range n, val (xh i) (xl i) * val (yh i) (yl i) - z|
      ≤ (∑ i ∈ range n, |val (xh i) (xl i)| + ∑ i ∈ range n, |val (yh i) 0| + 1) * u53 := by
  have low : ∀ x y, |val x y - val x 0| ≤ u53 := fun x y => by
    --> x y : ℕ  ⊢ |Numerics.val x y - Numerics.val x 0| ≤ u53
    have h1 := (Nat.cast_le (α := ℝ)).2 (Nat.mod_lt y (show 18014398509481984 > 0 by norm_num)).le
    --> h1 : ↑(y % 18014398509481984) ≤ ↑18014398509481984
    have h2 := (y % 18014398509481984).cast_nonneg (α := ℝ)
    --> h2 : 0 ≤ ↑(y % 18014398509481984)
    simp only [Numerics.val, Nat.zero_mod, Nat.cast_zero, Nat.cast_ofNat, u53, u107, abs_le] at h1 ⊢
    --> h1 : ↑(y % 18014398509481984) ≤ 18014398509481984
    --> ⊢ -(1 / 2 ^ 53) ≤ ↑(x % 18014398509481984) * (1 / 2 ^ 53) + ↑(y % 18014398509481984) * (1 / 2 ^ 107) - one - (↑(x % 18014398509481984) * (1 / 2 ^ 53) + 0 * (1 / 2 ^ 107) - one) ∧ ↑(x % 18014398509481984) * (1 / 2 ^ 53) + ↑(y % 18014398509481984) * (1 / 2 ^ 107) - one - (↑(x % 18014398509481984) * (1 / 2 ^ 53) + 0 * (1 / 2 ^ 107) - one) ≤ 1 / 2 ^ 53
    constructor <;> linarith
  rw [add_one_mul, ← sum_add_distrib, sum_mul]
  --> ⊢ … ≤ ∑ i ∈ range n, (|Numerics.val (xh i) (xl i)| + |Numerics.val (yh i) 0|) * u53 + u53
  refine (abs_sub_le _ _ _).trans (add_le_add ?_ hz)
  --> ⊢ |… - ∑ i ∈ range n, Numerics.val (xh i) 0 * Numerics.val (yh i) 0| ≤ …
  rw [← sum_sub_distrib]
  --> ⊢ |∑ x ∈ range n, (Numerics.val (xh x) (xl x) * Numerics.val (yh x) (yl x) - Numerics.val (xh x) 0 * Numerics.val (yh x) 0)| ≤ …
  refine (abs_sum_le_sum_abs _ _).trans (sum_le_sum fun i _ => ?_)
  --> i : ℕ;  x✝ : i ∈ range n
  --> ⊢ |Numerics.val (xh i) (xl i) * Numerics.val (yh i) (yl i) - Numerics.val (xh i) 0 * Numerics.val (yh i) 0| ≤ …
  rw [show ∀ a b c e : ℝ, a * b - c * e = a * (b - e) + e * (a - c) from fun _ _ _ _ => by ring, add_mul]
  --> ⊢ |Numerics.val (xh i) (xl i) * (Numerics.val (yh i) (yl i) - Numerics.val (yh i) 0) + Numerics.val (yh i) 0 * (Numerics.val (xh i) (xl i) - Numerics.val (xh i) 0)| ≤ |Numerics.val (xh i) (xl i)| * u53 + |Numerics.val (yh i) 0| * u53
  refine (abs_add_le _ _).trans (add_le_add ?_ ?_) <;> rw [abs_mul] <;>
    exact mul_le_mul_of_nonneg_left (low _ _) (abs_nonneg _)

theorem short_eq (x y : ℕ) : short x y = pass1 x 0 y 0 := by
  simp only [short, pass1, Nat.zero_mod, mul_zero, zero_mul, add_zero, zero_add, Nat.zero_div]

/-- The error of a product of three matrices. -/
theorem product_error {n : ℕ} {a t t' : ℕ → ℝ} {z y y' : ℝ} (ha : (∑ k ∈ range n, |a k|) * u52 ≤ y) (hy : u52 ≤ y')
    (ht : ∀ k < n, ∃ c, |t k - c| ≤ y' * u52 ∧ |t' k - c| ≤ y' * u52)
    (hz : |∑ k ∈ range n, a k * t' k - z| ≤ y * y') : |∑ k ∈ range n, a k * t k - z| ≤ 3 * (y * y') := by
  have h : |∑ k ∈ range n, a k * t k - ∑ k ∈ range n, a k * t' k| ≤ (∑ k ∈ range n, |a k|) * (2 * (y' * u52)) := by
    rw [← sum_sub_distrib, sum_mul]
    --> ⊢ |∑ x ∈ range n, (a x * t x - a x * t' x)| ≤ ∑ i ∈ range n, |a i| * (2 * (y' * u52))
    refine (abs_sum_le_sum_abs _ _).trans (sum_le_sum fun k hk => ?_)
    --> k : ℕ;  hk : k ∈ range n  ⊢ |a k * t k - a k * t' k| ≤ |a k| * (2 * (y' * u52))
    obtain ⟨c, h1, h2⟩ := ht k (mem_range.1 hk)
    --> c : ℝ;  h1 : |t k - c| ≤ y' * u52;  h2 : |t' k - c| ≤ y' * u52
    rw [← mul_sub, abs_mul]
    --> ⊢ |a k| * |t k - t' k| ≤ |a k| * (2 * (y' * u52))
    refine mul_le_mul_of_nonneg_left ?_ (abs_nonneg _)
    --> ⊢ |t k - t' k| ≤ 2 * (y' * u52)
    rw [abs_le] at *; /-> hz : -(y * y') ≤ ∑ k ∈ range n, a k * t' k - z ∧ ∑ k ∈ range n, a k * t' k - z ≤ y * y';  h1 : -(y' * u52) ≤ t k - c ∧ t k - c ≤ y' * u52;  h2 : -(y' * u52) ≤ t' k - c ∧ t' k - c ≤ y' * u52  ⊢ -(2 * (y' * u52)) ≤ t k - t' k ∧ t k - t' k ≤ 2 * (y' * u52) -/ constructor <;> linarith
  have := mul_le_mul_of_nonneg_right ha (u52_pos.le.trans hy)
  --> this : (∑ k ∈ range n, |a k|) * u52 * y' ≤ y * y'
  rw [abs_le] at *; /-> hz : -(y * y') ≤ ∑ k ∈ range n, a k * t' k - z ∧ ∑ k ∈ range n, a k * t' k - z ≤ y * y';  h : -((∑ k ∈ range n, |a k|) * (2 * (y' * u52))) ≤ … ∧ ∑ k ∈ range n, a k * t k - ∑ k ∈ range n, a k * t' k ≤ …  ⊢ -(3 * (y * y')) ≤ ∑ k ∈ range n, a k * t k - z ∧ ∑ k ∈ range n, a k * t k - z ≤ 3 * (y * y') -/ constructor <;> linarith

/-- Nonnegativity from the checked approximations to the blocks. -/
theorem pos_of_close {κ : Type} [Fintype κ] [DecidableEq κ] (q : κ → ℕ) (y w : κ → ℝ) {Z M : κ → κ → ℝ} {c : ℝ}
    (hM : Pos fun x z => if q x = q z then M x z else 0) (hc : 0 ≤ c) (hw : ∀ x, 0 < w x)
    (hs : ∀ x, c * ∑ z, (if q z = q x then y z ^ 2 / w z else 0) ≤ 1) (h0 : ∀ x z, q x ≠ q z → Z x z = 0)
    (h1 : ∀ x z, q x = q z → |Z x z - (if x = z then w x else 0) - M x z| ≤ c * (y x * y z)) : Pos Z := by
  refine (hM.add (pos_blocks q id (fun a => univ.filter fun z => q z = a)
    (fun _ x z => Z x z - (if x = z then w x else 0) - M x z + if x = z then w x else 0)
    (fun x => posOn_errors y w hc hw (by rw [sum_filter]; exact hs x) fun i hi j hj =>
      h1 i j ((mem_filter.1 hi).2.trans (mem_filter.1 hj).2.symm)) (by simp))).eq fun x z => ?_
  --> x z : κ
  --> ⊢ Z x z = (if q x = q z then M x z else 0) + if q x = q z then (Z (id x) (id z) - if id x = id z then w (id x) else 0) - M (id x) (id z) + if id x = id z then w (id x) else 0 else 0
  by_cases e : q x = q z
  --> e : q x = q z
  · simp only [e, if_true, id]; /-> ⊢ Z x z = M x z + ((Z x z - if x = z then w x else 0) - M x z + if x = z then w x else 0) -/ ring
  --> e : ¬q x = q z
  · simp [e, h0]

/-! ### Sectors -/

/-- A sector, and a state in it. -/
def Idx (f : ℕ → ℕ) := Σ v : Fin nq, Fin (f v)

variable {f : ℕ → ℕ}
instance : Fintype (Idx f) := inferInstanceAs (Fintype (Σ v : Fin nq, Fin (f v)))
instance : DecidableEq (Idx f) := Classical.decEq _
def Idx.v (x : Idx f) : ℕ := x.1
def Idx.a (x : Idx f) : ℕ := x.2
theorem Idx.hv (x : Idx f) : x.v < nq := x.1.2
theorem Idx.ha (x : Idx f) : x.a < f x.v := x.2.2
def Idx.of {v a : ℕ} (hv : v < nq) (ha : a < f v) : Idx f := ⟨⟨v, hv⟩, ⟨a, ha⟩⟩
@[simp] theorem Idx.of_v {v a : ℕ} (hv : v < nq) (ha : a < f v) : (Idx.of hv ha).v = v := rfl
@[simp] theorem Idx.of_a {v a : ℕ} (hv : v < nq) (ha : a < f v) : (Idx.of hv ha).a = a := rfl

theorem Idx.eq_iff (x y : Idx f) : x = y ↔ x.v = y.v ∧ x.a = y.a := by
  refine ⟨by rintro rfl; simp, ?_⟩
  --> ⊢ x.v = y.v ∧ x.a = y.a → x = y
  rcases x with ⟨⟨v, _⟩, a, _⟩; rcases y with ⟨⟨w, _⟩, b, _⟩
  --> v : ℕ;  isLt✝³ : v < nq;  a : ℕ;  isLt✝² : a < f ↑⟨v, isLt✝³⟩;  w : ℕ;  isLt✝¹ : w < nq;  b : ℕ
  --> isLt✝ : b < f ↑⟨w, isLt✝¹⟩
  --> ⊢ Idx.v ⟨⟨v, isLt✝³⟩, ⟨a, isLt✝²⟩⟩ = Idx.v ⟨⟨w, isLt✝¹⟩, ⟨b, isLt✝⟩⟩ ∧ Idx.a ⟨⟨v, isLt✝³⟩, ⟨a, isLt✝²⟩⟩ = Idx.a ⟨⟨w, isLt✝¹⟩, ⟨b, isLt✝⟩⟩ → ⟨⟨v, isLt✝³⟩, ⟨a, isLt✝²⟩⟩ = ⟨⟨w, isLt✝¹⟩, ⟨b, isLt✝⟩⟩
  rintro ⟨rfl : v = w, rfl : a = b⟩; /-> isLt✝ : a < f ↑⟨v, isLt✝¹⟩  ⊢ ⟨⟨v, isLt✝³⟩, ⟨a, isLt✝²⟩⟩ = ⟨⟨v, isLt✝¹⟩, ⟨a, isLt✝⟩⟩ -/ rfl

theorem Idx.sum (g : ℕ → ℕ → ℝ) : ∑ x : Idx f, g x.v x.a = ∑ v ∈ range nq, ∑ a ∈ range (f v), g v a := by
  simp only [sum_range]; /-> ⊢ ∑ x, g x.v x.a = ∑ i, ∑ i_1, g ↑i ↑i_1 -/ exact Fintype.sum_sigma _

theorem Idx.sum_at {w : ℕ} (hw : w < nq) (G : Idx f → ℝ) (g : ℕ → ℝ)
    (h : ∀ x, G x = if w = x.v then g x.a else 0) : ∑ x, G x = ∑ a ∈ range (f w), g a := by
  simp only [h]; rw [Idx.sum fun v a => if w = v then g a else 0]; /-> ⊢ (∑ v ∈ range nq, ∑ a ∈ range (f v), if w = v then g a else 0) = ∑ a ∈ range (f w), g a -/ simp [hw]

abbrev Mem := Idx m
abbrev Out := Idx fun w => kc (cs w)

/-- The coarse-graining map. Its columns in `Mem` are the matrix product state. -/
def map (i : Mem × Fin d) (b : Idx f) : ℝ := if nx i.1.v i.2 = b.v then V (ar i.1.v i.2 + i.1.a) b.a else 0

/-- The facts that both bounds use. -/
structure Base : Prop where
  hS : 0 < S
  step : ∀ v < nq, ∀ s < d, nx v s < nq ∧ pv v s < nq ∧ pv (nx v s) s = v ∧ nx (pv v s) s = v ∧ ar v s + m v ≤ rows
  charge : ∀ v < nq, ∀ s < d, ∀ t < d, ∀ p < d, ∀ u < d, s + t ≠ p + u ∨ nx (nx v s) t = nx (nx v p) u
  stored : ∀ v < nq, cs v < nc ∧ m v ≤ kc (cs v)
  size : ∀ c < nc, r0 c + n1 c ≤ rows ∧ n1 c ≤ 1000000 ∧ kc c ≤ 1000000
  tiles : ∀ v < nq, ∀ r < rows,
    ∑ s ∈ range d, (if ar (pv v s) s ≤ r ∧ r < ar (pv v s) s + m (pv v s) then 1 else 0)
      = if r0 (cs v) ≤ r ∧ r < r0 (cs v) + n1 (cs v) then 1 else 0
  tol : ∀ c < nc, ∀ k < kc c, u52 ≤ yk c k ∧ 0 < dk c k
  paid : ∀ q < nq, ∑ v ∈ range nq, ∑ k ∈ range (kc (cs v)), (if v = q then yk (cs v) k ^ 2 / dk (cs v) k else 0) ≤ 1
  gram : (∀ c < nc / 2, ∀ b < 2, psd (kc (2 * c + b)) fun k l =>
    (if k = l then 1 - dk (2 * c + b) k else 0) - overlap (2 * c + b) k l) ∧ nc % 2 = 0

namespace Base
variable (B : Base)
include B

theorem halves {p : ℕ → Prop} (h : ∀ c < nc / 2, ∀ b < 2, p (2 * c + b)) {v : ℕ} (hv : v < nq) : p (cs v) := by
  have := B.gram.2; have := (B.stored v hv).1
  --> this✝ : nc % 2 = 0;  this : cs v < nc
  simpa only [Nat.div_add_mod] using h (cs v / 2) (by omega) (cs v % 2) (by omega)

theorem nx_lt {v : ℕ} (hv : v < nq) (s : Fin d) : nx v s < nq := (B.step v hv s s.2).1
theorem pv_lt {v : ℕ} (hv : v < nq) (s : Fin d) : pv v s < nq := (B.step v hv s s.2).2.1
theorem pv_nx {v : ℕ} (hv : v < nq) (s : Fin d) : pv (nx v s) s = v := (B.step v hv s s.2).2.2.1
theorem nx_pv {v : ℕ} (hv : v < nq) (s : Fin d) : nx (pv v s) s = v := (B.step v hv s s.2).2.2.2.1

theorem nx_iff {v w : ℕ} (hv : v < nq) (hw : w < nq) (s : Fin d) : nx v s = w ↔ pv w s = v :=
  ⟨by rintro rfl; exact B.pv_nx hv s, by rintro rfl; /-> hv : pv w ↑s < nq  ⊢ nx (pv w ↑s) ↑s = w -/ exact B.nx_pv hw s⟩

theorem sum_rows {w : ℕ} (hw : w < nq) (G : Mem × Fin d → ℝ) (g : ℕ → ℝ)
    (h : ∀ i, G i = if nx i.1.v i.2 = w then g (ar i.1.v i.2 + i.1.a) else 0) :
    ∑ i, G i = ∑ i ∈ range (n1 (cs w)), g (r0 (cs w) + i) := by
  have key : ∀ o n, o + n ≤ rows →
      ∑ i ∈ range n, g (o + i) = ∑ r ∈ range rows, (if o ≤ r ∧ r < o + n then 1 else 0 : ℕ) • g r := by
    intro o n h
    --> o n : ℕ;  h : o + n ≤ rows
    simp only [ite_smul, one_smul, zero_smul, ← sum_filter]
    --> ⊢ ∑ i ∈ range n, g (o + i) = ∑ a ∈ range rows with o ≤ a ∧ a < o + n, g a
    rw [show (range rows).filter (fun r => o ≤ r ∧ r < o + n) = Ico o (o + n) by ext; simp; /-> ⊢ o ≤ a✝ → a✝ < o + n → a✝ < rows -/ omega,
      sum_Ico_eq_sum_range, Nat.add_sub_cancel_left]
  rw [key _ _ (B.size _ (B.stored w hw).1).1,
    ← sum_congr rfl fun r hr => congrArg (· • g r) (B.tiles w hw r (mem_range.1 hr))]
  --> ⊢ ∑ i, G i = ∑ r ∈ range rows, (∑ s ∈ range d, if ar (pv w s) s ≤ r ∧ r < ar (pv w s) s + m (pv w s) then 1 else 0) • g r
  simp only [sum_smul]
  --> ⊢ ∑ i, G i = ∑ x ∈ range rows, ∑ i ∈ range d, (if ar (pv w i) i ≤ x ∧ x < ar (pv w i) i + m (pv w i) then 1 else 0) • g x
  rw [sum_comm, sum_range, Fintype.sum_prod_type_right]
  --> ⊢ ∑ y, ∑ x, G (x, y) = ∑ i, ∑ x ∈ range rows, (if ar (pv w ↑i) ↑i ≤ x ∧ x < ar (pv w ↑i) ↑i + m (pv w ↑i) then 1 else 0) • g x
  refine sum_congr rfl fun s _ => ?_
  --> s : Fin d;  x✝ : s ∈ univ
  --> ⊢ ∑ x, G (x, s) = ∑ x ∈ range rows, (if ar (pv w ↑s) ↑s ≤ x ∧ x < ar (pv w ↑s) ↑s + m (pv w ↑s) then 1 else 0) • g x
  rw [← key _ _ (B.step _ (B.pv_lt hw s) s s.2).2.2.2.2]
  --> ⊢ ∑ x, G (x, s) = ∑ i ∈ range (m (pv w ↑s)), g (ar (pv w ↑s) ↑s + i)
  refine Idx.sum_at (B.pv_lt hw s) _ _ fun x => ?_
  --> x : Idx m  ⊢ G (x, s) = if pv w ↑s = x.v then g (ar (pv w ↑s) ↑s + x.a) else 0
  simp only [h, B.nx_iff x.hv hw]
  --> ⊢ (if pv w ↑s = x.v then g (ar x.v ↑s + x.a) else 0) = if pv w ↑s = x.v then g (ar (pv w ↑s) ↑s + x.a) else 0
  split_ifs with k <;> simp [k]

theorem contraction : Pos fun a b : Out => (if a = b then 1 else 0) - ∑ i, map i a * map i b := by
  have tol := fun x : Out => B.tol _ (B.stored _ x.hv).1 _ x.ha
  --> tol : ∀ (x : Out), u52 ≤ yk (cs (Idx.v x)) (Idx.a x) ∧ 0 < dk (cs (Idx.v x)) (Idx.a x)
  refine pos_of_close Idx.v (fun x => yk (cs x.v) x.a) (fun x => dk (cs x.v) x.a)
    (pos_blocks Idx.v Idx.a (fun w => range (kc (cs w)))
      (fun w k l => (if k = l then 1 - dk (cs w) k else 0) - overlap (cs w) k l)
      (fun x => B.halves (p := fun c => psd (kc c) fun k l => (if k = l then 1 - dk c k else 0) - overlap c k l)
        B.gram.1 x.hv) fun x => mem_range.2 x.ha) zero_le_one (fun x => (tol x).2) (fun x => ?_)
    (fun x z e => ?_) fun x z e => ?_
  --> x : Idx fun w => kc (cs w)
  --> ⊢ (1 * ∑ z, if z.v = x.v then yk (cs z.v) z.a ^ 2 / dk (cs z.v) z.a else 0) ≤ 1
  · rw [one_mul, Idx.sum fun v k => if v = x.v then yk (cs v) k ^ 2 / dk (cs v) k else 0]
    --> ⊢ (∑ v ∈ range nq, ∑ a ∈ range (kc (cs v)), if v = x.v then yk (cs v) a ^ 2 / dk (cs v) a else 0) ≤ 1
    exact B.paid _ x.hv
  --> x z : Idx fun w => kc (cs w);  e : x.v ≠ z.v  ⊢ (if x = z then 1 else 0) - ∑ i, map i x * map i z = 0
  · rw [sum_eq_zero fun i _ => by simp only [map]; grind]; /-> ⊢ (if x = z then 1 else 0) - 0 = 0 -/ simp [Idx.eq_iff, e]
  --> x z : Idx fun w => kc (cs w);  e : x.v = z.v
  --> ⊢ |((if x = z then 1 else 0) - ∑ i, map i x * map i z - if x = z then dk (cs x.v) x.a else 0) - ((if x.a = z.a then 1 - dk (cs x.v) x.a else 0) - overlap (cs x.v) x.a z.a)| ≤ 1 * (yk (cs x.v) x.a * yk (cs z.v) z.a)
  · rw [B.sum_rows x.hv _ (fun r => V r x.a * V r z.a) fun i => by simp only [map]; /-> i : Mem × Fin d  ⊢ ((if nx (Idx.v i.1) ↑i.2 = x.v then V (ar (Idx.v i.1) ↑i.2 + Idx.a i.1) x.a else 0) * if nx (Idx.v i.1) ↑i.2 = z.v then V (ar (Idx.v i.1) ↑i.2 + Idx.a i.1) z.a else 0) = if nx (Idx.v i.1) ↑i.2 = x.v then V (ar (Idx.v i.1) ↑i.2 + Idx.a i.1) x.a * V (ar (Idx.v i.1) ↑i.2 + Idx.a i.1) z.a else 0 -/ grind]
    --> ⊢ |((if x = z then 1 else 0) - ∑ i ∈ range (n1 (cs x.v)), V (r0 (cs x.v) + i) x.a * V (r0 (cs x.v) + i) z.a - …) - …| ≤ …
    have : |∑ i ∈ range (n1 (cs x.v)), V (r0 (cs x.v) + i) x.a * V (r0 (cs x.v) + i) z.a
        - overlap (cs x.v) x.a z.a| ≤ yk (cs x.v) x.a * yk (cs x.v) z.a := by
      simp only [overlap, passWW, shortcut]
      exact dot_error _ _ _ _ (B.size _ (B.stored _ x.hv).1).2.1 (tol_le (tol x).1 (e ▸ (tol z).1))
    simp only [Idx.eq_iff, ← e, true_and]
    --> ⊢ |((if x.a = z.a then 1 else 0) - … - if x.a = z.a then dk (cs x.v) x.a else 0) - …| ≤ 1 * (yk (cs x.v) x.a * yk (cs x.v) z.a)
    rw [abs_le] at *; split_ifs <;> constructor <;> linarith

end Base

/-! ### The lower bound -/

structure Lower : Prop where
  target : ∀ w < nq, ∀ k < kc (cs w), tv w k < nq ∧ ta w k < m (tv w k) ∧ k < kmax
  distinct : ∀ w < nq, ∀ k < kc (cs w), ∀ v < nq, ∀ l < kc (cs v),
    ta w k ≠ ta v l ∨ tv w k ≠ tv v l ∨ kr w k ≠ kr v l ∨ w = v ∧ k = l
  homes : ∀ j < 2, home j < nq ∧ 0 < m (home j) ∧ ∀ t < d, ∀ u < d, t = u ∨ nx (home j) t ≠ nx (home j) u
  reset : ∀ t < d, X (ar (home 0) t) (ar (home 0) t) + X (ar (home 1) t) (ar (home 1) t) ≤ 0
  blocks : ∀ k < kmax, ∀ v < nq, kc (cs v) ≤ k ∨ ∀ t < d, ∀ w < nq, ∀ u < d, ∀ l < kc (cs w),
    (if kr v k = kr w l ∧ nx (tv v k) t = nx (tv w l) u then X (ar (tv v k) t + ta v k) (ar (tv w l) u + ta w l)
      else Numerics.zero) = if nx v t = nx w u then K (ko (nx v t) t u + k) l else Numerics.zero
  index : ∀ v < nq, ∀ a < m v, ∀ s < d, ∀ t < d, zi v a s t < n2 (cs (nx (nx v s) t)) ∧ zof v a s t < nz ∧
    zv (zof v a s t) = sector (nx (nx v s) t) v ∧ za (zof v a s t) = a ∧
    zs (zof v a s t) = Numerics.spin (nx (nx v s) t) s ∧ zt (zof v a s t) = Numerics.spin (nx (nx v s) t) t ∧
    zr (zof v a s t) = ar v s + a ∧
    ∀ u < d, zk (zof v a s t) (Numerics.spin (nx (nx v s) t) u) = kc (cs (pv (nx (nx v s) t) u)) ∧
      zo (zof v a s t) (Numerics.spin (nx (nx v s) t) u) = ko (nx (nx v s) t) u t
  tol : ∀ z < nz, u52 ≤ yz z ∧ 0 < dz z ∧ (∑ i ∈ range (zk z (zt z)), |V (zr z) i|) * u52 ≤ yz z
  paid : ∀ q < nq, 4 * ∑ v ∈ range nq, ∑ a ∈ range (m v), ∑ s ∈ range d, ∑ t ∈ range d,
    (if nx (nx v s) t = q then yz (zof v a s t) ^ 2 / dz (zof v a s t) else 0) ≤ 1
  product : ∀ z < nz, ∀ t < d, t < zt z ∨ ∀ k < zk z t, kn (zo z t + k) = zk z (zt z) ∧
    |T z t k - comb (Ts z t k 0) (Ts z t k 1) (Ts z t k 2) (Ksum (zo z t + k) + Vsum z) (zk z (zt z))| ≤ yz z * u52
  term : ∀ q < nq, ∀ s < d, ∀ t < d, ∀ p < d, ∀ u < d,
    |bond s t p u + (if s = p ∧ t = u then tau s - tau t - lower / S else 0)
      - Numerics.local (Numerics.spin q s) (Numerics.spin q t) (Numerics.spin q p) (Numerics.spin q u)| ≤ u52 * u52
  sums : (∀ i < nz, ∀ c < nc, n2 c ≤ i ∨ zweight (z0 c + i) ≠ 0 ∧ zp (z0 c + i) = i ∧
    ∀ j < i + 1, fz (zf (z0 c + i) + j) = z0 c + i ∧ Z (zf (z0 c + i) + j) = P c i j - zcarry (z0 c + j) * P c i (j - 1)
      - zcarry (z0 c + i) * (P c (i - 1) j - zcarry (z0 c + j) * P c (i - 1) (j - 1))) ∧ ∀ c < nc, n2 c ≤ nz
  positive : ∀ c < nc / 2, ∀ b < 2, psd (n2 (2 * c + b)) fun i j => P (2 * c + b) i j

def multiplier (i j : Mem × Fin d) : ℝ :=
  if nx i.1.v i.2 = nx j.1.v j.2 then X (ar i.1.v i.2 + i.1.a) (ar j.1.v j.2 + j.1.a) else 0

def shifted (s t p u : Fin d) : ℝ := bond s t p u + if s = p ∧ t = u then tau s - tau t - lower / S else 0

def total (x : (Mem × Fin d) × Fin d) : ℕ := nx (nx x.1.1.v x.1.2) x.2
def place (x : (Mem × Fin d) × Fin d) : ℕ := zi x.1.1.v x.1.1.a x.1.2 x.2
def row (x : (Mem × Fin d) × Fin d) : ℕ := zof x.1.1.v x.1.1.a x.1.2 x.2

def rounded (z y : ℕ) : ℝ := (if zt y ≤ zt z then slack z y else slack y z) - if z = y then dz z else 0

theorem multiplier_symm (i j : Mem × Fin d) : multiplier i j = multiplier j i := by
  refine if_congr eq_comm ?_ rfl
  --> ⊢ X (ar (Idx.v i.1) ↑i.2 + Idx.a i.1) (ar (Idx.v j.1) ↑j.2 + Idx.a j.1) = X (ar (Idx.v j.1) ↑j.2 + Idx.a j.1) (ar (Idx.v i.1) ↑i.2 + Idx.a i.1)
  rw [X, X, max_comm, min_comm]

theorem shifted_symm (s t p u : Fin d) : shifted s t p u = shifted p u s t := by
  by_cases h : s = p ∧ t = u
  --> h : s = p ∧ t = u
  · rw [h.1, h.2]
  --> h : ¬(s = p ∧ t = u)
  · have h' : ¬(p = s ∧ u = t) := by grind
    simp only [shifted, bond, Fin.val_inj, h, h', if_false]; /-> ⊢ ((0 - if ↑s = ↑p + 1 ∧ ↑u = ↑t + 1 then hop ↑p ↑t else 0) - if ↑p = ↑s + 1 ∧ ↑t = ↑u + 1 then hop ↑s ↑u else 0) / S + 0 = ((0 - if ↑p = ↑s + 1 ∧ ↑t = ↑u + 1 then hop ↑s ↑u else 0) - if ↑s = ↑p + 1 ∧ ↑u = ↑t + 1 then hop ↑p ↑t else 0) / S + 0 -/ ring

theorem bond_zero {s t p u : ℕ} (h : ¬(s + t = p + u ∧ s ≤ p + 1 ∧ p ≤ s + 1)) : bond s t p u = 0 := by
  rw [bond, if_neg (by omega), if_neg (by omega), if_neg (by omega)]; /-> ⊢ (0 - 0 - 0) / S = 0 -/ simp

theorem spin_inj (q : ℕ) (s t : Fin d) : Numerics.spin q s = Numerics.spin q t ↔ s = t := by
  have := s.2; have := t.2
  --> this✝ : ↑s < d;  this : ↑t < d
  simp only [Numerics.spin, ← Fin.val_inj]; /-> ⊢ ((if mirrored q = 1 then d - 1 - ↑s else ↑s) = if mirrored q = 1 then d - 1 - ↑t else ↑t) ↔ ↑s = ↑t -/ split_ifs <;> omega

theorem sector_inj (q : ℕ) (x y : Mem) : sector q x.v = sector q y.v ∧ x.a = y.a ↔ x = y := by
  have := x.hv; have := y.hv
  --> this✝ : Idx.v x < nq;  this : Idx.v y < nq
  simp only [sector, Idx.eq_iff]; /-> ⊢ ((if mirrored q = 1 then nq - 1 - Idx.v x else Idx.v x) = if mirrored q = 1 then nq - 1 - Idx.v y else Idx.v y) ∧ Idx.a x = Idx.a y ↔ Idx.v x = Idx.v y ∧ Idx.a x = Idx.a y -/ split_ifs <;> omega

namespace Lower
variable (L : Lower)

def tg (b : Out) : Mem := Idx.of (L.target _ b.hv _ b.ha).1 (L.target _ b.hv _ b.ha).2.1

def exact (x y : (Mem × Fin d) × Fin d) : ℝ :=
  grow shifted multiplier x y - adjoint map (fun b : Out => kr b.v b.a) L.tg multiplier x y

theorem exact_symm (x y : (Mem × Fin d) × Fin d) : L.exact x y = L.exact y x := by
  unfold exact grow
  --> ⊢ ((if x.2 = y.2 then multiplier x.1 y.1 else 0) + if x.1.1 = y.1.1 then shifted x.1.2 x.2 y.1.2 y.2 else 0) - adjoint map (fun b => kr (Idx.v b) (Idx.a b)) L.tg multiplier x y = ((if y.2 = x.2 then multiplier y.1 x.1 else 0) + if y.1.1 = x.1.1 then shifted y.1.2 y.2 x.1.2 x.2 else 0) - adjoint map (fun b => kr (Idx.v b) (Idx.a b)) L.tg multiplier y x
  refine congrArg₂ (· - ·) (congrArg₂ (· + ·) (if_congr eq_comm (multiplier_symm ..) rfl)
    (if_congr eq_comm (shifted_symm ..) rfl)) ?_
  --> ⊢ adjoint map (fun b => kr (Idx.v b) (Idx.a b)) L.tg multiplier x y = adjoint map (fun b => kr (Idx.v b) (Idx.a b)) L.tg multiplier y x
  rw [adjoint, sum_comm]
  --> ⊢ ∑ y_1, ∑ x_1, (map x.1 x_1 * if kr x_1.v x_1.a = kr y_1.v y_1.a then multiplier (L.tg x_1, x.2) (L.tg y_1, y.2) else 0) * map y.1 y_1 = …
  refine sum_congr rfl fun a _ => sum_congr rfl fun b _ => ?_
  --> a : Idx fun w => kc (cs w);  x✝¹ : a ∈ univ;  b : Idx fun w => kc (cs w);  x✝ : b ∈ univ
  --> ⊢ (map x.1 b * if kr b.v b.a = kr a.v a.a then multiplier (L.tg b, x.2) (L.tg a, y.2) else 0) * map y.1 a = (map y.1 a * if (fun b => kr (Idx.v b) (Idx.a b)) a = (fun b => kr (Idx.v b) (Idx.a b)) b then multiplier (L.tg a, y.2) (L.tg b, x.2) else 0) * map x.1 b
  rw [multiplier_symm]; /-> ⊢ (map x.1 b * if kr b.v b.a = kr a.v a.a then … else 0) * map y.1 a = (map y.1 a * if (fun b => kr (Idx.v b) (Idx.a b)) a = (fun b => kr (Idx.v b) (Idx.a b)) b then multiplier (L.tg a, y.2) (L.tg b, x.2) else 0) * map x.1 b -/ grind

include L

theorem at_row (x : (Mem × Fin d) × Fin d) : place x < n2 (cs (total x)) ∧ row x < nz ∧
    zv (row x) = sector (total x) x.1.1.v ∧ za (row x) = x.1.1.a ∧ zs (row x) = Numerics.spin (total x) x.1.2 ∧
    zt (row x) = Numerics.spin (total x) x.2 ∧ zr (row x) = ar x.1.1.v x.1.2 + x.1.1.a ∧
    ∀ u < d, zk (row x) (Numerics.spin (total x) u) = kc (cs (pv (total x) u)) ∧
      zo (row x) (Numerics.spin (total x) u) = ko (total x) u x.2 :=
  L.index _ x.1.1.hv _ x.1.1.ha _ x.1.2.2 _ x.2.2

theorem mapped_error {z y : ℕ} (hz : z < nz) (hy : y < nz) (h : zt y ≤ zt z) (hd : zt z < d)
    (nz : zk z (zt z) ≤ 1000000) (ny : zk y (zt y) ≤ 1000000) (e : zk y (zt z) = zk z (zt z)) :
    |∑ k ∈ range (zk z (zt z)), V (zr z) k * ∑ l ∈ range (zk y (zt y)), K (zo y (zt z) + k) l * V (zr y) l
      - mapped z y| ≤ 3 * (yz z * yz y) := by
  refine product_error (t' := T y (zt z)) (L.tol z hz).2.2 (L.tol y hy).1 (fun k hk => ?_) ?_
  --> k : ℕ;  hk : k < zk z (zt z)  ⊢ ∃ c, |… - c| ≤ yz y * u52 ∧ |T y (zt z) k - c| ≤ yz y * u52
  · rw [← e] at hk
    --> hk : k < zk y (zt z)
    obtain ⟨h1, h2⟩ := (L.product y hy _ hd).resolve_left (by omega) k hk
    --> h1 : kn (zo y (zt z) + k) = zk y (zt y)
    --> h2 : |T y (zt z) k - comb (Ts y (zt z) k 0) (Ts y (zt z) k 1) (Ts y (zt z) k 2) (Ksum (zo y (zt z) + k) + Vsum y) (zk y (zt y))| ≤ yz y * u52
    refine ⟨_, ?_, h2⟩
    --> ⊢ |… - comb (Ts y (zt z) k 0) (Ts y (zt z) k 1) (Ts y (zt z) k 2) (Ksum (zo y (zt z) + k) + Vsum y) (zk y (zt y))| ≤ yz y * u52
    simp only [Ts, passKV, shortcut, h, hk, and_self, if_true, Ksum, h1, one_ne_zero, OfNat.ofNat_ne_zero, OfNat.ofNat_ne_one, if_false]
    exact dot_error _ _ _ _ ny (tol_le (L.tol y hy).1 le_rfl)
  --> ⊢ |∑ k ∈ range (zk z (zt z)), V (zr z) k * T y (zt z) k - mapped z y| ≤ yz z * yz y
  rw [mapped]
  --> ⊢ |… - if yz z * yz y < ↑(zk z (zt z)) * err1 ∧ (Vabs z + Tabs y (zt z) + 1) * u53 ≤ yz z * yz y then rough z y else precise z y| ≤ yz z * yz y
  split_ifs with k
  --> k : yz z * yz y < ↑(zk z (zt z)) * err1 ∧ (Vabs z + Tabs y (zt z) + 1) * u53 ≤ yz z * yz y
  --> ⊢ |∑ k ∈ range (zk z (zt z)), V (zr z) k * T y (zt z) k - rough z y| ≤ yz z * yz y
  · refine le_trans ?_ k.2
    --> ⊢ |∑ k ∈ range (zk z (zt z)), V (zr z) k * T y (zt z) k - rough z y| ≤ (Vabs z + Tabs y (zt z) + 1) * u53
    simp only [rough, short_eq, Tsum0, Tabs, h, if_true, e]
    exact rough_error _ _ _ _ (dot_error _ (fun _ => 0) _ (fun _ => 0) nz (by rw [u52, u53]; /-> ⊢ 1 / 2 ^ 52 * (1 / 2 ^ 52) ≤ 1 / 2 ^ 53 -/ norm_num))
  --> k : ¬(yz z * yz y < ↑(zk z (zt z)) * err1 ∧ (Vabs z + Tabs y (zt z) + 1) * u53 ≤ yz z * yz y)
  --> ⊢ |∑ k ∈ range (zk z (zt z)), V (zr z) k * T y (zt z) k - precise z y| ≤ yz z * yz y
  · simp only [precise, passVR, shortcut, Tsum, e]
    exact dot_error _ _ _ _ nz (tol_le (L.tol z hz).1 (L.tol y hy).1)

variable (B : Base)
include B

theorem adjoint_eq (x y : (Mem × Fin d) × Fin d) : adjoint map (fun b : Out => kr b.v b.a) L.tg multiplier x y =
    ∑ k ∈ range (kc (cs (nx x.1.1.v x.1.2))), V (ar x.1.1.v x.1.2 + x.1.1.a) k *
      ∑ l ∈ range (kc (cs (nx y.1.1.v y.1.2))),
        (if total x = total y then K (ko (total x) x.2 y.2 + k) l else 0) * V (ar y.1.1.v y.1.2 + y.1.1.a) l := by
  refine Idx.sum_at (B.nx_lt x.1.1.hv x.1.2) _ _ fun a => ?_
  --> a : Idx fun w => kc (cs w)
  --> ⊢ ∑ b, (map x.1 a * if (fun b => kr (Idx.v b) (Idx.a b)) a = (fun b => kr (Idx.v b) (Idx.a b)) b then multiplier (L.tg a, x.2) (L.tg b, y.2) else 0) * map y.1 b = if nx (Idx.v x.1.1) ↑x.1.2 = a.v then V … a.a * ∑ l ∈ …, (if total x = total y then K (ko (total x) ↑x.2 ↑y.2 + a.a) l else 0) * … else 0
  simp only [mul_assoc, ← mul_sum]
  --> ⊢ map x.1 a * ∑ i, (if kr a.v a.a = kr i.v i.a then multiplier (L.tg a, x.2) (L.tg i, y.2) else 0) * map y.1 i = …
  rw [map, ite_mul, zero_mul]
  --> ⊢ (if nx (Idx.v x.1.1) ↑x.1.2 = a.v then … * ∑ i, (if kr a.v a.a = kr i.v i.a then multiplier (L.tg a, x.2) (L.tg i, y.2) else 0) * map y.1 i else 0) = if nx (Idx.v x.1.1) ↑x.1.2 = a.v then V (ar (Idx.v x.1.1) ↑x.1.2 + Idx.a x.1.1) a.a * … else 0
  refine ite_congr rfl (fun ha => congrArg _ ?_) fun _ => rfl
  --> ha : nx (Idx.v x.1.1) ↑x.1.2 = a.v
  --> ⊢ ∑ i, (if kr a.v a.a = kr i.v i.a then multiplier (L.tg a, x.2) (L.tg i, y.2) else 0) * map y.1 i = ∑ l ∈ range (kc (cs (nx (Idx.v y.1.1) ↑y.1.2))), (if total x = total y then K (ko (total x) ↑x.2 ↑y.2 + a.a) l else 0) * V (ar (Idx.v y.1.1) ↑y.1.2 + Idx.a y.1.1) l
  refine Idx.sum_at (B.nx_lt y.1.1.hv y.1.2) _ _ fun b => ?_
  --> b : Idx fun w => kc (cs w)
  --> ⊢ (if kr a.v a.a = kr b.v b.a then multiplier (L.tg a, x.2) (L.tg b, y.2) else 0) * map y.1 b = if nx (Idx.v y.1.1) ↑y.1.2 = b.v then (if total x = total y then K (ko (total x) ↑x.2 ↑y.2 + a.a) b.a else 0) * V … b.a else 0
  rw [map, mul_ite, mul_zero]
  --> ⊢ (if nx (Idx.v y.1.1) ↑y.1.2 = b.v then … * … else 0) = if nx (Idx.v y.1.1) ↑y.1.2 = b.v then (if total x = total y then K (ko (total x) ↑x.2 ↑y.2 + a.a) b.a else 0) * V (ar (Idx.v y.1.1) ↑y.1.2 + Idx.a y.1.1) b.a else 0
  refine ite_congr rfl (fun hb => congrArg (· * _) ?_) fun _ => rfl
  --> hb : nx (Idx.v y.1.1) ↑y.1.2 = b.v  ⊢ … = if total x = total y then … else 0
  have := (L.blocks _ (L.target _ a.hv _ a.ha).2.2 _ a.hv).resolve_left (not_le.2 a.ha) _ x.2.2 _ b.hv _ y.2.2 _ b.ha
  --> this : (if kr a.v a.a = kr b.v b.a ∧ nx (tv a.v a.a) ↑x.2 = nx (tv b.v b.a) ↑y.2 then X (ar (tv a.v a.a) ↑x.2 + ta a.v a.a) (ar (tv b.v b.a) ↑y.2 + ta b.v b.a) else zero) = if nx a.v ↑x.2 = nx b.v ↑y.2 then K (ko (nx a.v ↑x.2) ↑x.2 ↑y.2 + a.a) b.a else zero
  rw [multiplier, ← ite_and, total, total, ha, hb]
  --> ⊢ (if kr a.v a.a = kr b.v b.a ∧ nx (Idx.v (L.tg a, x.2).1) ↑(L.tg a, x.2).2 = nx (Idx.v (L.tg b, y.2).1) ↑(L.tg b, y.2).2 then X (ar (Idx.v (L.tg a, x.2).1) ↑(L.tg a, x.2).2 + Idx.a (L.tg a, x.2).1) (ar (Idx.v (L.tg b, y.2).1) ↑(L.tg b, y.2).2 + Idx.a (L.tg b, y.2).1) else 0) = if nx a.v ↑x.2 = nx b.v ↑y.2 then K (ko (nx a.v ↑x.2) ↑x.2 ↑y.2 + a.a) b.a else 0
  exact this

theorem exact_zero (x y : (Mem × Fin d) × Fin d) (h : total x ≠ total y) : L.exact x y = 0 := by
  rw [exact, L.adjoint_eq B]
  --> ⊢ grow shifted multiplier x y - ∑ k ∈ range (kc (cs (nx (Idx.v x.1.1) ↑x.1.2))), V (ar (Idx.v x.1.1) ↑x.1.2 + Idx.a x.1.1) k * ∑ l ∈ range (kc (cs (nx (Idx.v y.1.1) ↑y.1.2))), (if total x = total y then K (ko (total x) ↑x.2 ↑y.2 + k) l else 0) * V (ar (Idx.v y.1.1) ↑y.1.2 + Idx.a y.1.1) l = 0
  simp only [h, if_false, zero_mul, sum_const_zero, mul_zero, sub_zero]
  --> ⊢ grow shifted multiplier x y = 0
  rcases x with ⟨⟨a, s⟩, t⟩; rcases y with ⟨⟨b, p⟩, u⟩
  --> t : Fin d;  a : Mem;  s u : Fin d;  b : Mem;  p : Fin d;  h : total ((a, s), t) ≠ total ((b, p), u)
  --> ⊢ grow shifted multiplier ((a, s), t) ((b, p), u) = 0
  have h1 := B.charge _ a.hv _ s.2 _ t.2 _ p.2 _ u.2
  --> h1 : ↑s + ↑t ≠ ↑p + ↑u ∨ nx (nx (Idx.v a) ↑s) ↑t = nx (nx (Idx.v a) ↑p) ↑u
  have h2 := @bond_zero s t p u
  --> h2 : ¬(↑s + ↑t = ↑p + ↑u ∧ ↑s ≤ ↑p + 1 ∧ ↑p ≤ ↑s + 1) → bond ↑s ↑t ↑p ↑u = 0
  simp only [total] at h
  --> h : nx (nx (Idx.v a) ↑s) ↑t ≠ nx (nx (Idx.v b) ↑p) ↑u
  simp only [grow, multiplier, shifted]
  --> ⊢ ((if t = u then if nx (Idx.v a) ↑s = nx (Idx.v b) ↑p then X (ar (Idx.v a) ↑s + Idx.a a) (ar (Idx.v b) ↑p + Idx.a b) else 0 else 0) + if a = b then bond ↑s ↑t ↑p ↑u + if s = p ∧ t = u then tau ↑s - tau ↑t - lower / S else 0 else 0) = 0
  grind

theorem exact_close (x y : (Mem × Fin d) × Fin d) (e : total x = total y) (h : zt (row y) ≤ zt (row x)) :
    |L.exact x y - slack (row x) (row y)| ≤ 4 * (yz (row x) * yz (row y)) := by
  obtain ⟨-, x0, x1, x2, x3, x4, x5, x6⟩ := L.at_row x
  --> x0 : row x < nz;  x1 : zv (row x) = sector (total x) (Idx.v x.1.1);  x2 : za (row x) = Idx.a x.1.1
  --> x3 : zs (row x) = Numerics.spin (total x) ↑x.1.2;  x4 : zt (row x) = Numerics.spin (total x) ↑x.2
  --> x5 : zr (row x) = ar (Idx.v x.1.1) ↑x.1.2 + Idx.a x.1.1
  --> x6 : ∀ u < d, zk (row x) (Numerics.spin (total x) u) = kc (cs (pv (total x) u)) ∧ zo (row x) (Numerics.spin (total x) u) = ko (total x) u ↑x.2
  obtain ⟨-, y0, y1, y2, y3, y4, y5, y6⟩ := L.at_row y
  --> y0 : row y < nz;  y1 : zv (row y) = sector (total y) (Idx.v y.1.1);  y2 : za (row y) = Idx.a y.1.1
  --> y3 : zs (row y) = Numerics.spin (total y) ↑y.1.2;  y4 : zt (row y) = Numerics.spin (total y) ↑y.2
  --> y5 : zr (row y) = ar (Idx.v y.1.1) ↑y.1.2 + Idx.a y.1.1
  --> y6 : ∀ u < d, zk (row y) (Numerics.spin (total y) u) = kc (cs (pv (total y) u)) ∧ zo (row y) (Numerics.spin (total y) u) = ko (total y) u ↑y.2
  have hx := B.nx_lt x.1.1.hv x.1.2
  --> hx : nx (Idx.v x.1.1) ↑x.1.2 < nq
  have hy := B.nx_lt y.1.1.hv y.1.2
  --> hy : nx (Idx.v y.1.1) ↑y.1.2 < nq
  have kx : zk (row x) (zt (row x)) = kc (cs (nx x.1.1.v x.1.2)) := by rw [x4, (x6 _ x.2.2).1, total, B.pv_nx hx]
  have ky : zk (row y) (zt (row y)) = kc (cs (nx y.1.1.v y.1.2)) := by rw [y4, (y6 _ y.2.2).1, total, B.pv_nx hy]
  rw [← e] at y1 y3 y4 y6
  --> y1 : zv (row y) = sector (total x) (Idx.v y.1.1);  y3 : zs (row y) = Numerics.spin (total x) ↑y.1.2
  --> y4 : zt (row y) = Numerics.spin (total x) ↑y.2
  --> y6 : ∀ u < d, zk (row y) (Numerics.spin (total x) u) = kc (cs (pv (total x) u)) ∧ zo (row y) (Numerics.spin (total x) u) = ko (total x) u ↑y.2
  have h1 := L.mapped_error x0 y0 h (by have := x.2.2; rw [x4, Numerics.spin]; /-> this : ↑x.2 < d  ⊢ (if mirrored (total x) = 1 then d - 1 - ↑x.2 else ↑x.2) < d -/ split_ifs <;> omega)
    (kx ▸ (B.size _ (B.stored _ hx).1).2.2) (ky ▸ (B.size _ (B.stored _ hy).1).2.2)
    (by rw [x4, (x6 _ x.2.2).1, (y6 _ x.2.2).1])
  --> h1 : |∑ k ∈ range (zk (row x) (zt (row x))), V (zr (row x)) k * ∑ l ∈ range (zk (row y) (zt (row y))), K (zo (row y) (zt (row x)) + k) l * V (zr (row y)) l - mapped (row x) (row y)| ≤ 3 * (yz (row x) * yz (row y))
  rw [kx, ky, x5, y5, x4, (y6 _ x.2.2).2] at h1
  --> h1 : |∑ k ∈ range (kc (cs (nx (Idx.v x.1.1) ↑x.1.2))), V (ar (Idx.v x.1.1) ↑x.1.2 + Idx.a x.1.1) k * ∑ l ∈ range (kc (cs (nx (Idx.v y.1.1) ↑y.1.2))), K (ko (total x) ↑x.2 ↑y.2 + k) l * V (ar (Idx.v y.1.1) ↑y.1.2 + Idx.a y.1.1) l - mapped (row x) (row y)| ≤ 3 * (yz (row x) * yz (row y))
  have h3 := tol_le (L.tol _ x0).1 (L.tol _ y0).1
  --> h3 : u52 * u52 ≤ yz (row x) * yz (row y)
  have h2 := (L.term (total x) (B.nx_lt hx x.2) _ x.1.2.2 _ x.2.2 _ y.1.2.2 _ y.2.2).trans h3
  --> h2 : |(bond ↑x.1.2 ↑x.2 ↑y.1.2 ↑y.2 + if ↑x.1.2 = ↑y.1.2 ∧ ↑x.2 = ↑y.2 then tau ↑x.1.2 - tau ↑x.2 - lower / S else 0) - «local» (Numerics.spin (total x) ↑x.1.2) (Numerics.spin (total x) ↑x.2) (Numerics.spin (total x) ↑y.1.2) (Numerics.spin (total x) ↑y.2)| ≤ yz (row x) * yz (row y)
  have h4 : (if x.2 = y.2 then multiplier x.1 y.1 else 0) = if x.2 = y.2 then X (zr (row x)) (zr (row y)) else 0 := by
    refine ite_congr rfl (fun k => ?_) fun _ => rfl
    --> k : x.2 = y.2  ⊢ multiplier x.1 y.1 = X (zr (row x)) (zr (row y))
    rw [x5, y5, multiplier, if_pos]
    --> ⊢ nx (Idx.v x.1.1) ↑x.1.2 = nx (Idx.v y.1.1) ↑y.1.2
    rw [← B.pv_nx hx x.2, ← B.pv_nx hy y.2]; /-> ⊢ pv (nx (nx (Idx.v x.1.1) ↑x.1.2) ↑x.2) ↑x.2 = pv (nx (nx (Idx.v y.1.1) ↑y.1.2) ↑y.2) ↑y.2 -/ exact congrArg₂ pv e (congrArg _ k)
  rw [exact, L.adjoint_eq B, grow, h4]
  simp only [if_pos e, slack, x1, x2, x3, x4, y1, y2, y3, y4, spin_inj, sector_inj, shifted]
  simp only [Fin.val_inj] at h2
  --> h2 : |(bond ↑x.1.2 ↑x.2 ↑y.1.2 ↑y.2 + if x.1.2 = y.1.2 ∧ x.2 = y.2 then tau ↑x.1.2 - tau ↑x.2 - lower / S else 0) - …| ≤ yz (row x) * yz (row y)
  --> ⊢ (long)
  have := mul_pos u52_pos u52_pos
  --> this : 0 < u52 * u52  ⊢ (long)
  rw [abs_le] at *
  --> h1 : -(3 * (yz (row x) * yz (row y))) ≤ … ∧ ∑ k ∈ range (kc (cs (nx (Idx.v x.1.1) ↑x.1.2))), V (ar (Idx.v x.1.1) ↑x.1.2 + Idx.a x.1.1) k * ∑ l ∈ range (kc (cs (nx (Idx.v y.1.1) ↑y.1.2))), K (ko (total x) ↑x.2 ↑y.2 + k) l * V (ar (Idx.v y.1.1) ↑y.1.2 + Idx.a y.1.1) l - mapped (row x) (row y) ≤ 3 * (yz (row x) * yz (row y))
  --> h2 : -(yz (row x) * yz (row y)) ≤ … ∧ (bond ↑x.1.2 ↑x.2 ↑y.1.2 ↑y.2 + if x.1.2 = y.1.2 ∧ x.2 = y.2 then tau ↑x.1.2 - tau ↑x.2 - lower / S else 0) - «local» (Numerics.spin (total x) ↑x.1.2) (Numerics.spin (total x) ↑x.2) (Numerics.spin (total x) ↑y.1.2) (Numerics.spin (total x) ↑y.2) ≤ yz (row x) * yz (row y)
  --> ⊢ (long)
  by_cases k : x.1.1 = y.1.1
  --> k : x.1.1 = y.1.1  ⊢ (long)
  · rw [if_pos k, if_pos k]; constructor <;> linarith
  --> k : ¬x.1.1 = y.1.1  ⊢ (long)
  · rw [if_neg k, if_neg k]; constructor <;> linarith

theorem rounded_pos {q : ℕ} (hq : q < nq) :
    PosOn (range (n2 (cs q))) fun i j => rounded (z0 (cs q) + max i j) (z0 (cs q) + min i j) := by
  have hc := (B.stored q hq).1
  --> hc : cs q < nc
  have hP : PosOn (range (n2 (cs q))) (P (cs q)) := B.halves (p := fun c => psd (n2 c) (P c)) L.positive hq
  generalize cs q = c at *
  --> c : ℕ;  hc : c < nc;  hP : PosOn (range (n2 c)) (P c)
  --> ⊢ PosOn (range (n2 c)) fun i j => rounded (z0 c + max i j) (z0 c + min i j)
  have symm : ∀ i j, P c i j = P c j i := fun i j => by rw [P, P, max_comm, min_comm]
  have facts := fun i (hi : i < n2 c) => (L.sums.1 i (hi.trans_le (L.sums.2 c hc)) c hc).resolve_left (not_le.2 hi)
  --> facts : ∀ i < n2 c, zweight (z0 c + i) ≠ 0 ∧ zp (z0 c + i) = i ∧ ∀ j < i + 1, fz (zf (z0 c + i) + j) = z0 c + i ∧ Z (zf (z0 c + i) + j) = P c i j - ↑(zcarry (z0 c + j)) * P c i (j - 1) - ↑(zcarry (z0 c + i)) * (P c (i - 1) j - ↑(zcarry (z0 c + j)) * P c (i - 1) (j - 1))
  have key : ∀ i < n2 c, ∀ j ≤ i, zweight (z0 c + i) * zweight (z0 c + j) * rounded (z0 c + i) (z0 c + j) =
      P c i j - zcarry (z0 c + j) * P c i (j - 1)
        - zcarry (z0 c + i) * (P c (i - 1) j - zcarry (z0 c + j) * P c (i - 1) (j - 1)) := by
    intro i hi j hj
    --> i : ℕ;  hi : i < n2 c;  j : ℕ;  hj : j ≤ i
    obtain ⟨-, h1, h2⟩ := facts i hi
    --> h1 : zp (z0 c + i) = i
    --> h2 : ∀ j < i + 1, fz (zf (z0 c + i) + j) = z0 c + i ∧ Z (zf (z0 c + i) + j) = P c i j - ↑(zcarry (z0 c + j)) * P c i (j - 1) - ↑(zcarry (z0 c + i)) * (P c (i - 1) j - ↑(zcarry (z0 c + j)) * P c (i - 1) (j - 1))
    obtain ⟨h2, h3⟩ := h2 j (by omega)
    --> h2 : fz (zf (z0 c + i) + j) = z0 c + i
    --> h3 : Z (zf (z0 c + i) + j) = P c i j - ↑(zcarry (z0 c + j)) * P c i (j - 1) - ↑(zcarry (z0 c + i)) * (P c (i - 1) j - ↑(zcarry (z0 c + j)) * P c (i - 1) (j - 1))
    rw [← h3, Z, h2, h1, Nat.add_sub_cancel, Nat.add_sub_cancel_left]; /-> ⊢ zweight (z0 c + i) * zweight (z0 c + j) * rounded (z0 c + i) (z0 c + j) = entry (z0 c + i) (z0 c + j) -/ rfl
  intro x
  refine (hP.conj (range (n2 c)) (fun i k => (if i = k then 1 else 0) - if i - 1 = k then (zcarry (z0 c + i) : ℝ) else 0)
    fun i => x i / zweight (z0 c + i)).trans_eq (sum_congr rfl fun i hi => sum_congr rfl fun j hj => ?_)
  --> i : ℕ;  hi : i ∈ range (n2 c);  j : ℕ;  hj : j ∈ range (n2 c)
  --> ⊢ x i / zweight (z0 c + i) * (fun a b => ∑ i ∈ range (n2 c), ∑ j ∈ range (n2 c), ((if a = i then 1 else 0) - if a - 1 = i then ↑(zcarry (z0 c + a)) else 0) * P c i j * ((if b = j then 1 else 0) - if b - 1 = j then ↑(zcarry (z0 c + b)) else 0)) i j * (x j / zweight (z0 c + j)) = …
  have hi' : i - 1 ∈ range (n2 c) := by rw [mem_range] at *; /-> hi : i < n2 c;  hj : j < n2 c  ⊢ i - 1 < n2 c -/ omega
  have hj' : j - 1 ∈ range (n2 c) := by rw [mem_range] at *; /-> hi : i < n2 c;  hj : j < n2 c;  hi' : i - 1 < n2 c  ⊢ j - 1 < n2 c -/ omega
  simp only [mul_sub, sub_mul, sum_sub_distrib, mul_ite, ite_mul, mul_zero, zero_mul, sum_ite_eq, hi, hj, hi', hj',
    if_true]
  --> ⊢ x i / zweight (z0 c + i) * (1 * P c i j * 1) * (x j / zweight (z0 c + j)) - x i / zweight (z0 c + i) * (↑(zcarry (z0 c + i)) * P c (i - 1) j * 1) * (x j / zweight (z0 c + j)) - (x i / zweight (z0 c + i) * (1 * P c i (j - 1) * ↑(zcarry (z0 c + j))) * (x j / zweight (z0 c + j)) - x i / zweight (z0 c + i) * (↑(zcarry (z0 c + i)) * P c (i - 1) (j - 1) * ↑(zcarry (z0 c + j))) * (x j / zweight (z0 c + j))) = x i * … * x j
  rw [mem_range] at hi hj
  --> hi : i < n2 c;  hj : j < n2 c
  have := (facts i hi).1; have := (facts j hj).1
  --> this✝ : zweight (z0 c + i) ≠ 0;  this : zweight (z0 c + j) ≠ 0
  rcases le_total j i with k | k
  --> k : j ≤ i
  · rw [max_eq_left k, min_eq_right k]; field_simp
    --> ⊢ x i * x j * (P c i j - … - ↑(zcarry (z0 c + j)) * (P c i (j - 1) - …)) = x i * zweight (z0 c + i) * x j * zweight (z0 c + j) * rounded (z0 c + i) (z0 c + j)
    linear_combination -(x i * x j) * key i hi j k
  --> k : i ≤ j
  · rw [max_eq_right k, min_eq_left k, symm i, symm i, symm (i - 1), symm (i - 1)]; field_simp
    --> ⊢ x i * x j * (P c j i - ↑(zcarry (z0 c + i)) * P c j (i - 1) - ↑(zcarry (z0 c + j)) * (P c (j - 1) i - ↑(zcarry (z0 c + i)) * P c (j - 1) (i - 1))) = x i * zweight (z0 c + i) * x j * zweight (z0 c + j) * rounded (z0 c + j) (z0 c + i)
    linear_combination -(x i * x j) * key j hj i k

theorem exact_pos : Pos L.exact := by
  have lt : ∀ x, total x < nq := fun x => B.nx_lt (B.nx_lt x.1.1.hv x.1.2) x.2
  refine pos_of_close total (fun x => yz (row x)) (fun x => dz (row x)) (c := 4)
    (pos_blocks total place (fun q => range (n2 (cs q)))
      (fun q i j => rounded (z0 (cs q) + max i j) (z0 (cs q) + min i j)) (fun x => L.rounded_pos B (lt x))
      fun x => mem_range.2 (L.at_row x).1)
    (by norm_num) (fun x => (L.tol _ (L.at_row x).2.1).2.1) (fun x => ?_) (L.exact_zero B) fun x y e => ?_
  --> x : (Mem × Fin d) × Fin d
  --> ⊢ (4 * ∑ z, if total z = total x then yz (row z) ^ 2 / dz (row z) else 0) ≤ 1
  · have := L.paid _ (lt x)
    --> this : (4 * ∑ v ∈ range nq, ∑ a ∈ range (m v), ∑ s ∈ range d, ∑ t ∈ range d, if nx (nx v s) t = total x then yz (zof v a s t) ^ 2 / dz (zof v a s t) else 0) ≤ 1
    rw [← Idx.sum] at this
    --> this : (4 * ∑ x_1, ∑ s ∈ range d, ∑ t ∈ range d, if nx (nx x_1.v s) t = total x then yz (zof x_1.v x_1.a s t) ^ 2 / dz (zof x_1.v x_1.a s t) else 0) ≤ 1
    simp only [sum_range] at this
    --> this : (4 * ∑ x_1, ∑ i, ∑ i_1, if nx (nx x_1.v ↑i) ↑i_1 = total x then yz (zof x_1.v x_1.a ↑i ↑i_1) ^ 2 / dz (zof x_1.v x_1.a ↑i ↑i_1) else 0) ≤ 1
    simp only [Fintype.sum_prod_type]
    --> ⊢ (4 * ∑ x_1, ∑ y, ∑ y_1, if total ((x_1, y), y_1) = total x then yz (row ((x_1, y), y_1)) ^ 2 / dz (row ((x_1, y), y_1)) else 0) ≤ 1
    exact this
  --> x y : (Mem × Fin d) × Fin d;  e : total x = total y
  --> ⊢ |(L.exact x y - if x = y then dz (row x) else 0) - rounded (z0 (cs (total x)) + max (place x) (place y)) (z0 (cs (total x)) + min (place x) (place y))| ≤ 4 * (yz (row x) * yz (row y))
  have key : ∀ x y, total x = total y →
      |L.exact x y - (if x = y then dz (row x) else 0) - rounded (row x) (row y)| ≤ 4 * (yz (row x) * yz (row y)) := by
    intro x y e
    --> e✝ : total x✝ = total y✝
    have inj : row x = row y ↔ x = y := by
      refine ⟨fun k => ?_, congrArg _⟩
      --> k : row x = row y  ⊢ x = y
      obtain ⟨-, -, x1, x2, x3, x4, -⟩ := L.at_row x
      --> x1 : zv (row x) = sector (total x) (Idx.v x.1.1);  x2 : za (row x) = Idx.a x.1.1
      --> x3 : zs (row x) = Numerics.spin (total x) ↑x.1.2;  x4 : zt (row x) = Numerics.spin (total x) ↑x.2
      obtain ⟨-, -, y1, y2, y3, y4, -⟩ := L.at_row y
      --> y1 : zv (row y) = sector (total y) (Idx.v y.1.1);  y2 : za (row y) = Idx.a y.1.1
      --> y3 : zs (row y) = Numerics.spin (total y) ↑y.1.2;  y4 : zt (row y) = Numerics.spin (total y) ↑y.2
      rw [k] at x1 x2 x3 x4; rw [e] at x1 x3 x4
      --> x1 : zv (row y) = sector (total y) (Idx.v x.1.1);  x2 : za (row y) = Idx.a x.1.1
      --> x3 : zs (row y) = Numerics.spin (total y) ↑x.1.2;  x4 : zt (row y) = Numerics.spin (total y) ↑x.2
      exact Prod.ext (Prod.ext ((sector_inj _ _ _).1 ⟨x1.symm.trans y1, x2.symm.trans y2⟩)
        ((spin_inj _ _ _).1 (x3.symm.trans y3))) ((spin_inj _ _ _).1 (x4.symm.trans y4))
    simp only [rounded, inj, sub_sub_sub_cancel_right]
    --> ⊢ |L.exact x y - if zt (row y) ≤ zt (row x) then slack (row x) (row y) else slack (row y) (row x)| ≤ 4 * (yz (row x) * yz (row y))
    split_ifs with k
    --> k : zt (row y) ≤ zt (row x)  ⊢ |L.exact x y - slack (row x) (row y)| ≤ 4 * (yz (row x) * yz (row y))
    · exact L.exact_close B x y e k
    --> k : ¬zt (row y) ≤ zt (row x)  ⊢ |L.exact x y - slack (row y) (row x)| ≤ 4 * (yz (row x) * yz (row y))
    · rw [L.exact_symm, mul_comm (yz _)]; /-> ⊢ |L.exact y x - slack (row y) (row x)| ≤ 4 * (yz (row y) * yz (row x)) -/ exact L.exact_close B y x e.symm (by omega)
  have hx : z0 (cs (total x)) + place x = row x := rfl
  have hy : z0 (cs (total x)) + place y = row y := by rw [e]; /-> ⊢ z0 (cs (total y)) + place y = row y -/ rfl
  rcases le_total (place y) (place x) with k | k
  --> k : place y ≤ place x
  · rw [max_eq_left k, min_eq_right k, hx, hy]; /-> ⊢ |(L.exact x y - if x = y then dz (row x) else 0) - rounded (row x) (row y)| ≤ 4 * (yz (row x) * yz (row y)) -/ exact key x y e
  --> k : place x ≤ place y
  · rw [max_eq_right k, min_eq_left k, hx, hy, L.exact_symm, mul_comm (yz _),
      show (if x = y then dz (row x) else 0) = if y = x then dz (row y) else 0 by grind]
    --> ⊢ |(L.exact y x - if y = x then dz (row y) else 0) - rounded (row y) (row x)| ≤ 4 * (yz (row y) * yz (row x))
    exact key y x e.symm

theorem claim (b : ℝ) (hb : b < lower) : Claim b := by
  obtain ⟨a0, a1, a2⟩ := L.homes 0 (by norm_num)
  --> a0 : home 0 < nq;  a1 : 0 < m (home 0);  a2 : ∀ t < d, ∀ u < d, t = u ∨ nx (home 0) t ≠ nx (home 0) u
  obtain ⟨b0, b1, b2⟩ := L.homes 1 (by norm_num)
  --> b0 : home 1 < nq;  b1 : 0 < m (home 1);  b2 : ∀ t < d, ∀ u < d, t = u ∨ nx (home 1) t ≠ nx (home 1) u
  refine claim_of_chain B.hS b (above_of_shift (fun s => tau s) (lower_bound (h := shifted) multiplier map
    (fun b : Out => kr b.v b.a) L.tg (Idx.of a0 a1) (Idx.of b0 b1) (fun x y h1 h2 => ?_) B.contraction ?_
    (L.exact_pos B))) hb
  --> x y : Idx fun w => kc (cs w);  h1 : kr x.v x.a = kr y.v y.a;  h2 : L.tg x = L.tg y  ⊢ x = y
  · have := L.distinct _ x.hv _ x.ha _ y.hv _ y.ha
    --> this : ta x.v x.a ≠ ta y.v y.a ∨ tv x.v x.a ≠ tv y.v y.a ∨ kr x.v x.a ≠ kr y.v y.a ∨ x.v = y.v ∧ x.a = y.a
    simp only [Idx.eq_iff, tg, Idx.of_v, Idx.of_a] at h2 ⊢
    --> h2 : tv x.v x.a = tv y.v y.a ∧ ta x.v x.a = ta y.v y.a  ⊢ x.v = y.v ∧ x.a = y.a
    tauto
  --> ⊢ Pos fun t u => -(multiplier (Idx.of a0 a1, t) (Idx.of a0 a1, u) + multiplier (Idx.of b0 b1, t) (Idx.of b0 b1, u))
  · refine (pos_diag _ fun t : Fin d => neg_nonneg.2 (L.reset t t.2)).eq fun t u => ?_
    --> t u : Fin d
    --> ⊢ … = if t = u then -(X (ar (home 0) ↑t) (ar (home 0) ↑t) + X (ar (home 1) ↑t) (ar (home 1) ↑t)) else 0
    by_cases k : t = u
    --> k : t = u
    · simp [multiplier, k]
    --> k : ¬t = u
    · simp [multiplier, k, (a2 t t.2 u u.2).resolve_left (Fin.val_ne_of_ne k),
        (b2 t t.2 u u.2).resolve_left (Fin.val_ne_of_ne k)]

end Lower

/-! ### The upper bound -/

structure Upper : Prop where
  layout : ∀ v < nq, ∀ s < d, ∀ p < d, ¬(s ≤ p + 1 ∧ p ≤ s + 1 ∧ 0 < m v) ∨ ∀ k < m (nx v s),
    gk (go v s p + k) = k ∧ gn (go v s p + k) = m v ∧ ga (go v s p + k) = ar v s ∧ gb (go v s p + k) = ar v p ∧
    rs (ar v s) = cs (nx v s) ∧ rs (ar v p) = cs (nx v p) ∧
    ∀ l < m (nx v p), l < gl (go v s p + k) ∨ k < gl (go v p s + l)
  close : ∀ a < kmax, ∀ v < nq, ∀ t < d, ∀ w < nq, ∀ u < d, m v ≤ a ∨ nx v t ≠ nx w u ∨ ∀ b < m w,
    |(U (ar v t + a) (ar w u + b - r0 (cs (nx v t))) + U (ar w u + b) (ar v t + a - r0 (cs (nx w u)))) * 0.5
      - grown v a t w b u| ≤ yk (cs v) a * yk (cs w) b
  small : ∀ t < d, ∀ u < d, ∑ s ∈ range d, ∑ p ∈ range d, |bond s t p u| ≤ 1
  paid : ∀ q < nq, 2 * ∑ v ∈ range nq, ∑ a ∈ range (m v), ∑ t ∈ range d,
    (if nx v t = q then yk (cs v) a ^ 2 / (d * dk (cs v) a) else 0) ≤ 1
  paid' : ∀ q < nq, 3 * ∑ v ∈ range nq, ∑ a ∈ range (m v), (if v = q then yk (cs v) a ^ 2 / dk (cs v) a else 0) ≤ 1
  size : ∀ v < nq, m v = mc (cs v) ∧ m v ≤ kmax
  product : ∀ l < kmax, ∀ c < nc, mc c ≤ l ∨ (∑ i ∈ range (n1 c), |V (r0 c + i) l|) * u52 ≤ yk c l ∧
    ∀ i < n1 c, rs (r0 c + i) = c ∧ Wpart l (r0 c + i) = (if 0 < i then Wpart l (r0 c + (i - 1)) else 0) + V (r0 c + i) l ∧
    |F l (r0 c + i) - comb (Fs l (r0 c + i) 0) (Fs l (r0 c + i) 1) (Fs l (r0 c + i) 2)
      (Usum (r0 c + i) + Wpart l (r0 c + i)) (i + 1)| ≤ yk c l * u52
  positive : ∀ c < nc / 2, ∀ b < 2, psd (mc (2 * c + b)) fun k l =>
    Y (2 * c + b) k l + (if k = l then upper / S - dk (2 * c + b) k else 0) - energy (2 * c + b) k l
  reset : uv < nq ∧ us < d ∧ 0 < m uv ∧ ∀ t < d, U (ar uv us) (ar uv us - r0 (cs (nx uv us))) + bond us t us t ≤ 0

def block (i j : Mem × Fin d) : ℝ :=
  if nx i.1.v i.2 = nx j.1.v j.2 then U (ar i.1.v i.2 + i.1.a) (ar j.1.v j.2 + j.1.a - r0 (cs (nx i.1.v i.2))) else 0

def left (a b : Mem) : ℝ := if a.v = b.v then Y (cs a.v) a.a b.a else 0

theorem pos_antisymm {α : Type} [Fintype α] (M : α → α → ℝ) : Pos fun i j => M i j - M j i := by
  intro x
  --> x : α → ℝ  ⊢ 0 ≤ ∑ i, ∑ j, x i * (fun i j => M i j - M j i) i j * x j
  simp only [mul_sub, sub_mul, sum_sub_distrib, sub_nonneg]
  --> ⊢ ∑ x_1, ∑ x_2, x x_1 * M x_2 x_1 * x x_2 ≤ ∑ x_1, ∑ x_2, x x_1 * M x_1 x_2 * x x_2
  rw [sum_comm]
  --> ⊢ ∑ y, ∑ x_1, x x_1 * M y x_1 * x y ≤ ∑ x_1, ∑ x_2, x x_1 * M x_1 x_2 * x x_2
  exact (sum_congr rfl fun i _ => sum_congr rfl fun j _ => by ring).le

theorem Base.tol' (B : Base) (x : Mem) : u52 ≤ yk (cs x.v) x.a ∧ 0 < dk (cs x.v) x.a :=
  B.tol _ (B.stored _ x.hv).1 _ (x.ha.trans_le (B.stored _ x.hv).2)

namespace Upper
variable (H : Upper) (B : Base)
include H B

theorem gram_error {v : ℕ} (hv : v < nq) (s p : Fin d) (a b : Mem) (ha : nx v s = a.v) (hb : nx v p = b.v)
    (h : s.val ≤ p + 1 ∧ p.val ≤ s + 1 ∧ 0 < m v) :
    |∑ i ∈ range (m v), V (ar v s + i) a.a * V (ar v p + i) b.a - Numerics.gram v s p a.a b.a|
      ≤ yk (cs a.v) a.a * yk (cs b.v) b.a := by
  have key : ∀ (s p : Fin d) (a b : Mem), nx v s = a.v → nx v p = b.v → s.val ≤ p + 1 ∧ p.val ≤ s + 1 ∧ 0 < m v →
      (b.a < gl (go v s p + a.a) ∨ a.a < gl (go v p s + b.a)) ∧ (b.a < gl (go v s p + a.a) →
      |∑ i ∈ range (m v), V (ar v s + i) a.a * V (ar v p + i) b.a - gpass v s p a.a b.a|
        ≤ yk (cs a.v) a.a * yk (cs b.v) b.a) := by
    intro s p a b ha hb h
    --> ha✝ : nx v ↑s✝ = Idx.v a✝;  hb✝ : nx v ↑p✝ = Idx.v b✝;  h✝ : ↑s✝ ≤ ↑p✝ + 1 ∧ ↑p✝ ≤ ↑s✝ + 1 ∧ 0 < m v
    obtain ⟨h1, h2, h3, h4, h5, h6, h7⟩ := (H.layout v hv s s.2 p p.2).resolve_left (not_not.2 h) a.a (ha ▸ a.ha)
    --> h1 : gk (go v ↑s ↑p + Idx.a a) = Idx.a a;  h2 : gn (go v ↑s ↑p + Idx.a a) = m v
    --> h3 : ga (go v ↑s ↑p + Idx.a a) = ar v ↑s;  h4 : gb (go v ↑s ↑p + Idx.a a) = ar v ↑p
    --> h5 : rs (ar v ↑s) = cs (nx v ↑s);  h6 : rs (ar v ↑p) = cs (nx v ↑p)
    --> h7 : ∀ l < m (nx v ↑p), l < gl (go v ↑s ↑p + Idx.a a) ∨ Idx.a a < gl (go v ↑p ↑s + l)
    refine ⟨h7 _ (hb ▸ b.ha), fun k => ?_⟩
    --> k : Idx.a b < gl (go v ↑s ↑p + Idx.a a)
    --> ⊢ |∑ i ∈ range (m v), V (ar v ↑s + i) (Idx.a a) * V (ar v ↑p + i) (Idx.a b) - gpass v (↑s) (↑p) (Idx.a a) (Idx.a b)| ≤ yk (cs (Idx.v a)) (Idx.a a) * yk (cs (Idx.v b)) (Idx.a b)
    simp only [gpass, Gs, passWW, shortcut, gtol, h1, h2, h3, h4, h5, h6, ha, hb, k, if_true, one_ne_zero, OfNat.ofNat_ne_zero,
      OfNat.ofNat_ne_one, if_false]
    exact dot_error _ _ _ _ ((B.stored v hv).2.trans (B.size _ (B.stored v hv).1).2.2)
      (tol_le (B.tol' a).1 (B.tol' b).1)
  rw [Numerics.gram]
  --> ⊢ |… - if Idx.a b < gl (go v ↑s ↑p + Idx.a a) then gpass v (↑s) (↑p) (Idx.a a) (Idx.a b) else gpass v (↑p) (↑s) (Idx.a b) (Idx.a a)| ≤ …
  split_ifs with k
  --> k : Idx.a b < gl (go v ↑s ↑p + Idx.a a)
  --> ⊢ |∑ i ∈ range (m v), V (ar v ↑s + i) (Idx.a a) * V (ar v ↑p + i) (Idx.a b) - gpass v (↑s) (↑p) (Idx.a a) (Idx.a b)| ≤ yk (cs (Idx.v a)) (Idx.a a) * yk (cs (Idx.v b)) (Idx.a b)
  · exact (key s p a b ha hb h).2 k
  --> k : ¬Idx.a b < gl (go v ↑s ↑p + Idx.a a)
  --> ⊢ |∑ i ∈ range (m v), V (ar v ↑s + i) (Idx.a a) * V (ar v ↑p + i) (Idx.a b) - gpass v (↑p) (↑s) (Idx.a b) (Idx.a a)| ≤ yk (cs (Idx.v a)) (Idx.a a) * yk (cs (Idx.v b)) (Idx.a b)
  · simpa only [mul_comm] using (key p s b a hb ha (by omega)).2 ((key s p a b ha hb h).1.resolve_left k)

theorem block_pos : Pos fun x y => (block x y + block y x) * 0.5 - (if x.2 = y.2 then left x.1 y.1 else 0)
    - ∑ s : Fin d, ∑ p : Fin d, bond s x.2 p y.2 * ∑ c, map (c, s) x.1 * map (c, p) y.1 := by
  have sums : ∀ (s p : Fin d) (a b : Mem), ∑ c, map (c, s) a * map (c, p) b = if pv a.v s = pv b.v p then
      ∑ i ∈ range (m (pv a.v s)), V (ar (pv a.v s) s + i) a.a * V (ar (pv a.v s) p + i) b.a else 0 := by
    intro s p a b
    --> s p : Fin d;  a b : Mem
    rw [ite_sum_zero]
    --> ⊢ ∑ c, map (c, s) a * map (c, p) b = ∑ x ∈ range (m (pv (Idx.v a) ↑s)), if pv (Idx.v a) ↑s = pv (Idx.v b) ↑p then V (ar (pv (Idx.v a) ↑s) ↑s + x) (Idx.a a) * V (ar (pv (Idx.v a) ↑s) ↑p + x) (Idx.a b) else 0
    refine Idx.sum_at (B.pv_lt a.hv s) _ _ fun c => ?_
    --> c : Idx m
    --> ⊢ map (c, s) a * map (c, p) b = if pv (Idx.v a) ↑s = c.v then if pv (Idx.v a) ↑s = pv (Idx.v b) ↑p then V (ar (pv (Idx.v a) ↑s) ↑s + c.a) (Idx.a a) * V (ar (pv (Idx.v a) ↑s) ↑p + c.a) (Idx.a b) else 0 else 0
    simp only [map, B.nx_iff c.hv a.hv, B.nx_iff c.hv b.hv]; /-> ⊢ ((if pv (Idx.v a) ↑s = c.v then V (ar c.v ↑s + c.a) (Idx.a a) else 0) * if pv (Idx.v b) ↑p = c.v then V (ar c.v ↑p + c.a) (Idx.a b) else 0) = … -/ grind
  refine pos_of_close (fun x : Mem × Fin d => nx x.1.v x.2) (fun x => yk (cs x.1.v) x.1.a)
    (fun x => d * dk (cs x.1.v) x.1.a) (M := fun _ _ => 0) (c := 2) (fun x => by simp) (by norm_num)
    (fun x => mul_pos (Nat.cast_pos.2 x.2.pos) (B.tol' x.1).2) (fun x => ?_) ?_ ?_
  --> x : Mem × Fin d
  --> ⊢ (2 * ∑ z, if nx (Idx.v z.1) ↑z.2 = nx (Idx.v x.1) ↑x.2 then yk (cs (Idx.v z.1)) (Idx.a z.1) ^ 2 / (↑d * dk (cs (Idx.v z.1)) (Idx.a z.1)) else 0) ≤ 1
  · have := H.paid _ (B.nx_lt x.1.hv x.2)
    --> this : (2 * ∑ v ∈ range nq, ∑ a ∈ range (m v), ∑ t ∈ range d, if nx v t = nx (Idx.v x.1) ↑x.2 then yk (cs v) a ^ 2 / (↑d * dk (cs v) a) else 0) ≤ 1
    rw [← Idx.sum] at this
    --> this : (2 * ∑ x_1, ∑ t ∈ range d, if nx x_1.v t = nx (Idx.v x.1) ↑x.2 then yk (cs x_1.v) x_1.a ^ 2 / (↑d * dk (cs x_1.v) x_1.a) else 0) ≤ 1
    simp only [sum_range] at this
    --> this : (2 * ∑ x_1, ∑ i, if nx x_1.v ↑i = nx (Idx.v x.1) ↑x.2 then … else 0) ≤ 1
    simp only [Fintype.sum_prod_type]
    --> ⊢ (2 * ∑ x_1, ∑ x_2, if nx (Idx.v x_1) ↑x_2 = nx (Idx.v x.1) ↑x.2 then yk (cs (Idx.v x_1)) (Idx.a x_1) ^ 2 / (↑d * dk (cs (Idx.v x_1)) (Idx.a x_1)) else 0) ≤ 1
    exact this
  --> ⊢ ∀ (x z : Mem × Fin d), nx (Idx.v x.1) ↑x.2 ≠ nx (Idx.v z.1) ↑z.2 → ((block x z + block z x) * 0.5 - if x.2 = z.2 then left x.1 z.1 else 0) - ∑ s, ∑ p, bond ↑s ↑x.2 ↑p ↑z.2 * ∑ c, map (c, s) x.1 * map (c, p) z.1 = 0
  · rintro ⟨a, t⟩ ⟨b, u⟩ e
    --> a : Mem;  t : Fin d;  b : Mem;  u : Fin d
    --> e : nx (Idx.v (a, t).1) ↑(a, t).2 ≠ nx (Idx.v (b, u).1) ↑(b, u).2
    --> ⊢ ((block (a, t) (b, u) + block (b, u) (a, t)) * 0.5 - if (a, t).2 = (b, u).2 then left (a, t).1 (b, u).1 else 0) - ∑ s, ∑ p, bond ↑s ↑(a, t).2 ↑p ↑(b, u).2 * ∑ c, map (c, s) (a, t).1 * map (c, p) (b, u).1 = 0
    dsimp only at e ⊢
    --> e : nx (Idx.v a) ↑t ≠ nx (Idx.v b) ↑u
    --> ⊢ (… - if t = u then left a b else 0) - ∑ s, ∑ p, bond ↑s ↑t ↑p ↑u * ∑ c, map (c, s) a * map (c, p) b = 0
    rw [sum_eq_zero fun s _ => sum_eq_zero fun p _ => ?_]
    --> ⊢ ((block (a, t) (b, u) + block (b, u) (a, t)) * 0.5 - if t = u then left a b else 0) - 0 = 0
    · simp only [block, left]; /-> ⊢ (((if nx (Idx.v a) ↑t = nx (Idx.v b) ↑u then U (ar (Idx.v a) ↑t + Idx.a a) (ar (Idx.v b) ↑u + Idx.a b - r0 (cs (nx (Idx.v a) ↑t))) else 0) + if nx (Idx.v b) ↑u = nx (Idx.v a) ↑t then U (ar (Idx.v b) ↑u + Idx.a b) (ar (Idx.v a) ↑t + Idx.a a - r0 (cs (nx (Idx.v b) ↑u))) else 0) * 0.5 - if t = u then if Idx.v a = Idx.v b then Y (cs (Idx.v a)) (Idx.a a) (Idx.a b) else 0 else 0) - 0 = 0 -/ grind
    --> s : Fin d;  x✝¹ : s ∈ univ;  p : Fin d;  x✝ : p ∈ univ
    have h1 := B.charge _ (B.pv_lt a.hv s) _ s.2 _ t.2 _ p.2 _ u.2
    --> h1 : ↑s + ↑t ≠ ↑p + ↑u ∨ nx (nx (pv (Idx.v a) ↑s) ↑s) ↑t = nx (nx (pv (Idx.v a) ↑s) ↑p) ↑u
    rw [sums]
    --> ⊢ (bond ↑s ↑t ↑p ↑u * if pv (Idx.v a) ↑s = pv (Idx.v b) ↑p then ∑ i ∈ range (m (pv (Idx.v a) ↑s)), V (ar (pv (Idx.v a) ↑s) ↑s + i) (Idx.a a) * V (ar (pv (Idx.v a) ↑s) ↑p + i) (Idx.a b) else 0) = 0
    split_ifs with k
    --> k : pv (Idx.v a) ↑s = pv (Idx.v b) ↑p  ⊢ bond ↑s ↑t ↑p ↑u * … = 0
    · rw [B.nx_pv a.hv, k, B.nx_pv b.hv] at h1
      --> h1 : ↑s + ↑t ≠ ↑p + ↑u ∨ nx (Idx.v a) ↑t = nx (Idx.v b) ↑u
      rw [bond_zero (by tauto), zero_mul]
    --> k : ¬pv (Idx.v a) ↑s = pv (Idx.v b) ↑p  ⊢ bond ↑s ↑t ↑p ↑u * 0 = 0
    · rw [mul_zero]
  --> ⊢ ∀ (x z : Mem × Fin d), nx (Idx.v x.1) ↑x.2 = nx (Idx.v z.1) ↑z.2 → |(((block x z + block z x) * 0.5 - if x.2 = z.2 then left x.1 z.1 else 0) - ∑ s, ∑ p, bond ↑s ↑x.2 ↑p ↑z.2 * ∑ c, map (c, s) x.1 * map (c, p) z.1 - if x = z then ↑d * dk (cs (Idx.v x.1)) (Idx.a x.1) else 0) - 0| ≤ 2 * (yk (cs (Idx.v x.1)) (Idx.a x.1) * yk (cs (Idx.v z.1)) (Idx.a z.1))
  rintro ⟨a, t⟩ ⟨b, u⟩ e
  --> a : Mem;  t : Fin d;  b : Mem;  u : Fin d
  --> e : nx (Idx.v (a, t).1) ↑(a, t).2 = nx (Idx.v (b, u).1) ↑(b, u).2
  --> ⊢ |(((block (a, t) (b, u) + block (b, u) (a, t)) * 0.5 - if (a, t).2 = (b, u).2 then left (a, t).1 (b, u).1 else 0) - ∑ s, ∑ p, bond ↑s ↑(a, t).2 ↑p ↑(b, u).2 * ∑ c, map (c, s) (a, t).1 * map (c, p) (b, u).1 - if (a, t) = (b, u) then ↑d * dk (cs (Idx.v (a, t).1)) (Idx.a (a, t).1) else 0) - 0| ≤ 2 * (yk (cs (Idx.v (a, t).1)) (Idx.a (a, t).1) * yk (cs (Idx.v (b, u).1)) (Idx.a (b, u).1))
  dsimp only at e ⊢
  --> e : nx (Idx.v a) ↑t = nx (Idx.v b) ↑u
  --> ⊢ |((… - if t = u then left a b else 0) - ∑ s, ∑ p, bond ↑s ↑t ↑p ↑u * ∑ c, map (c, s) a * map (c, p) b - if (a, t) = (b, u) then ↑d * dk (cs (Idx.v a)) (Idx.a a) else 0) - 0| ≤ 2 * (yk (cs (Idx.v a)) (Idx.a a) * yk (cs (Idx.v b)) (Idx.a b))
  have h0 : 0 ≤ yk (cs a.v) a.a * yk (cs b.v) b.a := (mul_self_nonneg _).trans (tol_le (B.tol' a).1 (B.tol' b).1)
  have h1 := ((H.close _ (a.ha.trans_le (H.size _ a.hv).2) _ a.hv _ t.2 _ b.hv _ u.2).resolve_left
    (not_le.2 a.ha)).resolve_left (not_not.2 e) _ b.ha
  --> h1 : |(U (ar (Idx.v a) ↑t + Idx.a a) (ar (Idx.v b) ↑u + Idx.a b - r0 (cs (nx (Idx.v a) ↑t))) + U (ar (Idx.v b) ↑u + Idx.a b) (ar (Idx.v a) ↑t + Idx.a a - r0 (cs (nx (Idx.v b) ↑u)))) * 0.5 - grown (Idx.v a) (Idx.a a) (↑t) (Idx.v b) (Idx.a b) ↑u| ≤ yk (cs (Idx.v a)) (Idx.a a) * yk (cs (Idx.v b)) (Idx.a b)
  have h2 : |grown a.v a.a t b.v b.a u - ((if t = u then left a b else 0)
      + (if (a, t) = (b, u) then d * dk (cs a.v) a.a else 0))
      - ∑ s : Fin d, ∑ p : Fin d, bond s t p u * ∑ c, map (c, s) a * map (c, p) b|
      ≤ yk (cs a.v) a.a * yk (cs b.v) b.a := by
    refine le_trans ?_ (mul_le_of_le_one_left h0 (H.small t t.2 u u.2))
    --> ⊢ … ≤ (∑ s ∈ range d, ∑ p ∈ range d, |bond s (↑t) p ↑u|) * (yk (cs (Idx.v a)) (Idx.a a) * yk (cs (Idx.v b)) (Idx.a b))
    have cancel : ∀ {x y z : ℝ}, x = z → x + y - z = y := fun h => by rw [h]; /-> x✝ y✝ z✝ : ℝ;  h : x✝ = z✝  ⊢ z✝ + y✝ - z✝ = y✝ -/ ring
    rw [grown, cancel (by simp only [left, Prod.mk.injEq, Idx.eq_iff]; /-> ⊢ (if Idx.v a = Idx.v b ∧ ↑t = ↑u then Y (cs (Idx.v a)) (Idx.a a) (Idx.a b) + if Idx.a a = Idx.a b then ↑d * dk (cs (Idx.v a)) (Idx.a a) else 0 else 0) = (if t = u then if Idx.v a = Idx.v b then Y (cs (Idx.v a)) (Idx.a a) (Idx.a b) else 0 else 0) + if (Idx.v a = Idx.v b ∧ Idx.a a = Idx.a b) ∧ t = u then ↑d * dk (cs (Idx.v a)) (Idx.a a) else 0 -/ grind)]
    --> ⊢ |(∑ s ∈ range d, ∑ p ∈ range d, if s + ↑t = p + ↑u ∧ pv (Idx.v a) s = pv (Idx.v b) p ∧ s ≤ p + 1 ∧ p ≤ s + 1 ∧ 0 < m (pv (Idx.v a) s) then bond s (↑t) p ↑u * gram (pv (Idx.v a) s) s p (Idx.a a) (Idx.a b) else 0) - …| ≤ …
    simp only [sum_range, sum_mul, ← sum_sub_distrib]
    --> ⊢ |∑ x, ∑ x_1, ((if ↑x + ↑t = ↑x_1 + ↑u ∧ pv (Idx.v a) ↑x = pv (Idx.v b) ↑x_1 ∧ ↑x ≤ ↑x_1 + 1 ∧ ↑x_1 ≤ ↑x + 1 ∧ 0 < m (pv (Idx.v a) ↑x) then bond ↑x ↑t ↑x_1 ↑u * gram (pv (Idx.v a) ↑x) (↑x) (↑x_1) (Idx.a a) (Idx.a b) else 0) - bond ↑x ↑t ↑x_1 ↑u * ∑ c, map (c, x) a * map (c, x_1) b)| ≤ ∑ x, ∑ i, |bond ↑x ↑t ↑i ↑u| * …
    refine (abs_sum_le_sum_abs _ _).trans (sum_le_sum fun s _ => (abs_sum_le_sum_abs _ _).trans
      (sum_le_sum fun p _ => ?_))
    --> s : Fin d;  x✝¹ : s ∈ univ;  p : Fin d;  x✝ : p ∈ univ
    --> ⊢ |(if ↑s + ↑t = ↑p + ↑u ∧ pv (Idx.v a) ↑s = pv (Idx.v b) ↑p ∧ ↑s ≤ ↑p + 1 ∧ ↑p ≤ ↑s + 1 ∧ 0 < m (pv (Idx.v a) ↑s) then bond ↑s ↑t ↑p ↑u * gram (pv (Idx.v a) ↑s) (↑s) (↑p) (Idx.a a) (Idx.a b) else 0) - bond ↑s ↑t ↑p ↑u * ∑ c, map (c, s) a * map (c, p) b| ≤ |bond ↑s ↑t ↑p ↑u| * …
    by_cases k : s.val + t = p + u ∧ s.val ≤ p + 1 ∧ p.val ≤ s + 1
    swap
    --> k : ¬(↑s + ↑t = ↑p + ↑u ∧ ↑s ≤ ↑p + 1 ∧ ↑p ≤ ↑s + 1)
    · simp [bond_zero k]
    --> k : ↑s + ↑t = ↑p + ↑u ∧ ↑s ≤ ↑p + 1 ∧ ↑p ≤ ↑s + 1
    rw [← mul_ite_zero, ← mul_sub, abs_mul, sums]
    --> ⊢ |bond ↑s ↑t ↑p ↑u| * |(if … then … else 0) - if pv (Idx.v a) ↑s = pv (Idx.v b) ↑p then ∑ i ∈ range (m (pv (Idx.v a) ↑s)), V (ar (pv (Idx.v a) ↑s) ↑s + i) (Idx.a a) * V (ar (pv (Idx.v a) ↑s) ↑p + i) (Idx.a b) else 0| ≤ …
    refine mul_le_mul_of_nonneg_left ?_ (abs_nonneg _)
    --> ⊢ … ≤ yk (cs (Idx.v a)) (Idx.a a) * yk (cs (Idx.v b)) (Idx.a b)
    by_cases k1 : pv a.v s = pv b.v p
    swap
    --> k1 : ¬pv (Idx.v a) ↑s = pv (Idx.v b) ↑p
    · simpa [k1] using h0
    --> k1 : pv (Idx.v a) ↑s = pv (Idx.v b) ↑p
    rcases Nat.eq_zero_or_pos (m (pv a.v s)) with k2 | k2
    --> k2 : m (pv (Idx.v a) ↑s) = 0
    · simpa [k2] using h0
    --> k2 : m (pv (Idx.v a) ↑s) > 0
    rw [if_pos k1, if_pos (by tauto), abs_sub_comm]
    --> ⊢ |… - gram (pv (Idx.v a) ↑s) (↑s) (↑p) (Idx.a a) (Idx.a b)| ≤ …
    exact H.gram_error B (B.pv_lt a.hv s) s p a b (B.nx_pv a.hv s) (k1 ▸ B.nx_pv b.hv p) (by tauto)
  rw [block, block, if_pos e, if_pos e.symm]
  --> ⊢ |(((U (ar (Idx.v (a, t).1) ↑(a, t).2 + Idx.a (a, t).1) (ar (Idx.v (b, u).1) ↑(b, u).2 + Idx.a (b, u).1 - r0 (cs (nx (Idx.v (a, t).1) ↑(a, t).2))) + U (ar (Idx.v (b, u).1) ↑(b, u).2 + Idx.a (b, u).1) (ar (Idx.v (a, t).1) ↑(a, t).2 + Idx.a (a, t).1 - r0 (cs (nx (Idx.v (b, u).1) ↑(b, u).2)))) * 0.5 - if t = u then left a b else 0) - … - …) - 0| ≤ …
  rw [abs_le] at *; constructor <;> linarith

theorem energy_error {c k l : ℕ} (hc : c < nc) (hk : k < mc c) (hl : l < mc c) (hm : mc c ≤ kmax)
    (tk : u52 ≤ yk c k) (tl : u52 ≤ yk c l) :
    |∑ i ∈ range (n1 c), V (r0 c + i) k * ∑ j ∈ range (n1 c), U (r0 c + i) j * V (r0 c + j) l - energy c k l|
      ≤ 3 * (yk c k * yk c l) := by
  have facts := fun l (hl : l < mc c) => (H.product l (by omega) c hc).resolve_left (by omega)
  --> facts : ∀ l < mc c, (∑ i ∈ range (n1 c), |V (r0 c + i) l|) * u52 ≤ yk c l ∧ ∀ i < n1 c, rs (r0 c + i) = c ∧ Wpart l (r0 c + i) = (if 0 < i then Wpart l (r0 c + (i - 1)) else 0) + V (r0 c + i) l ∧ |F l (r0 c + i) - comb (Fs l (r0 c + i) 0) (Fs l (r0 c + i) 1) (Fs l (r0 c + i) 2) (Usum (r0 c + i) + Wpart l (r0 c + i)) (i + 1)| ≤ yk c l * u52
  refine product_error (t' := fun i => F l (r0 c + i)) (facts k hk).1 tl (fun i hi => ?_)
    (by simp only [energy, passWF, shortcut]; exact dot_error _ _ _ _ (B.size c hc).2.1 (tol_le tk tl))
  --> i : ℕ;  hi : i < n1 c  ⊢ ∃ c_1, |… - c_1| ≤ yk c l * u52 ∧ |F l (r0 c + i) - c_1| ≤ yk c l * u52
  obtain ⟨h1, -, h2⟩ := (facts l hl).2 i hi
  --> h1 : rs (r0 c + i) = c
  --> h2 : |F l (r0 c + i) - comb (Fs l (r0 c + i) 0) (Fs l (r0 c + i) 1) (Fs l (r0 c + i) 2) (Usum (r0 c + i) + Wpart l (r0 c + i)) (i + 1)| ≤ yk c l * u52
  have part : ∀ i < n1 c, Wpart l (r0 c + i) = ∑ j ∈ range (i + 1), V (r0 c + j) l := by
    intro i
    --> hi : i✝ < n1 c;  h1 : rs (r0 c + i✝) = c
    --> h2 : |F l (r0 c + i✝) - comb (Fs l (r0 c + i✝) 0) (Fs l (r0 c + i✝) 1) (Fs l (r0 c + i✝) 2) (Usum (r0 c + i✝) + Wpart l (r0 c + i✝)) (i✝ + 1)| ≤ yk c l * u52
    --> ⊢ i < n1 c → Wpart l (r0 c + i) = ∑ j ∈ range (i + 1), V (r0 c + j) l
    induction i with
    --> hi : i < n1 c;  h1 : rs (r0 c + i) = c
    --> h2 : |F l (r0 c + i) - comb (Fs l (r0 c + i) 0) (Fs l (r0 c + i) 1) (Fs l (r0 c + i) 2) (Usum (r0 c + i) + Wpart l (r0 c + i)) (i + 1)| ≤ yk c l * u52
    --> ⊢ 0 < n1 c → Wpart l (r0 c + 0) = ∑ j ∈ range (0 + 1), V (r0 c + j) l
    | zero => intro hi; rw [((facts l hl).2 _ hi).2.1]; /-> hi : 0 < n1 c  ⊢ (if 0 < 0 then Wpart l (r0 c + (0 - 1)) else 0) + V (r0 c + 0) l = ∑ j ∈ range (0 + 1), V (r0 c + j) l -/ simp
    | succ i ih =>
      --> ih : i < n1 c → Wpart l (r0 c + i) = ∑ j ∈ range (i + 1), V (r0 c + j) l
      --> ⊢ i + 1 < n1 c → Wpart l (r0 c + (i + 1)) = ∑ j ∈ range (i + 1 + 1), V (r0 c + j) l
      intro hi
      --> hi : i + 1 < n1 c
      rw [((facts l hl).2 _ hi).2.1, if_pos i.succ_pos, Nat.add_sub_cancel, ih (by omega), sum_range_succ _ (i + 1)]
  have h3 : ulen (r0 c + i) = i + 1 := by rw [ulen, h1, Nat.add_sub_cancel_left]
  have h4 : (range (n1 c)).filter (· < i + 1) = range (i + 1) := by ext; simp; /-> ⊢ a✝ ≤ i → a✝ < n1 c -/ omega
  refine ⟨_, ?_, h2⟩
  --> ⊢ |… - comb (Fs l (r0 c + i) 0) (Fs l (r0 c + i) 1) (Fs l (r0 c + i) 2) (Usum (r0 c + i) + Wpart l (r0 c + i)) (i + 1)| ≤ yk c l * u52
  simp only [U, h3, ite_mul, zero_mul, ← sum_filter, h4, part i hi]
  --> ⊢ |∑ x ∈ range (i + 1), Numerics.H (r0 c + i) x * V (r0 c + x) l - comb (Fs l (r0 c + i) 0) (Fs l (r0 c + i) 1) (Fs l (r0 c + i) 2) (Usum (r0 c + i) + ∑ j ∈ range (i + 1), V (r0 c + j) l) (i + 1)| ≤ yk c l * u52
  simp only [Fs, passHW, shortcut, Usum, h1, h3, hl, if_true, one_ne_zero, OfNat.ofNat_ne_zero, OfNat.ofNat_ne_one, if_false]
  exact dot_error _ _ _ _ (le_trans hi (B.size c hc).2.1) (tol_le tl le_rfl)

theorem left_pos : Pos fun a b : Mem =>
    left a b + (if a = b then upper / S else 0) - ∑ i, ∑ j, map i a * block i j * map j b := by
  refine pos_of_close Idx.v (fun x => yk (cs x.v) x.a) (fun x => dk (cs x.v) x.a) (c := 3)
    (pos_blocks Idx.v Idx.a (fun w => range (mc (cs w)))
      (fun w k l => Y (cs w) k l + (if k = l then upper / S - dk (cs w) k else 0) - energy (cs w) k l)
      (fun x => B.halves (p := fun c => psd (mc c) fun k l =>
        Y c k l + (if k = l then upper / S - dk c k else 0) - energy c k l) H.positive x.hv)
      fun x => mem_range.2 ((H.size _ x.hv).1 ▸ x.ha)) (by norm_num) (fun x => (B.tol' x).2) (fun x => ?_)
    (fun x z e => ?_) fun x z e => ?_
  --> x : Idx m  ⊢ (3 * ∑ z, if z.v = x.v then yk (cs z.v) z.a ^ 2 / dk (cs z.v) z.a else 0) ≤ 1
  · rw [Idx.sum fun v k => if v = x.v then yk (cs v) k ^ 2 / dk (cs v) k else 0]
    --> ⊢ (3 * ∑ v ∈ range nq, ∑ a ∈ range (m v), if v = x.v then yk (cs v) a ^ 2 / dk (cs v) a else 0) ≤ 1
    exact H.paid' _ x.hv
  --> x z : Idx m;  e : x.v ≠ z.v
  --> ⊢ (left x z + if x = z then upper / S else 0) - ∑ i, ∑ j, map i x * block i j * map j z = 0
  · rw [sum_eq_zero fun i _ => sum_eq_zero fun j _ => by simp only [map, block]; /-> i : Mem × Fin d;  x✝¹ : i ∈ univ;  j : Mem × Fin d;  x✝ : j ∈ univ  ⊢ (((if nx (Idx.v i.1) ↑i.2 = x.v then V (ar (Idx.v i.1) ↑i.2 + Idx.a i.1) x.a else 0) * if nx (Idx.v i.1) ↑i.2 = nx (Idx.v j.1) ↑j.2 then U (ar (Idx.v i.1) ↑i.2 + Idx.a i.1) (ar (Idx.v j.1) ↑j.2 + Idx.a j.1 - r0 (cs (nx (Idx.v i.1) ↑i.2))) else 0) * if nx (Idx.v j.1) ↑j.2 = z.v then V (ar (Idx.v j.1) ↑j.2 + Idx.a j.1) z.a else 0) = 0 -/ grind]
    --> ⊢ (left x z + if x = z then upper / S else 0) - 0 = 0
    simp [Idx.eq_iff, left, e]
  --> x z : Idx m;  e : x.v = z.v
  --> ⊢ |((left x z + if x = z then upper / S else 0) - ∑ i, ∑ j, map i x * block i j * map j z - if x = z then dk (cs x.v) x.a else 0) - ((Y (cs x.v) x.a z.a + if x.a = z.a then upper / S - dk (cs x.v) x.a else 0) - energy (cs x.v) x.a z.a)| ≤ 3 * (yk (cs x.v) x.a * yk (cs z.v) z.a)
  have hs := H.size _ x.hv
  --> hs : m x.v = mc (cs x.v) ∧ m x.v ≤ kmax
  rw [B.sum_rows x.hv _ (fun r => V r x.a * ∑ j ∈ range (n1 (cs x.v)), U r j * V (r0 (cs x.v) + j) z.a) fun i => ?_]
  --> ⊢ |(… - ∑ i ∈ range (n1 (cs x.v)), V (r0 (cs x.v) + i) x.a * ∑ j ∈ range (n1 (cs x.v)), U (r0 (cs x.v) + i) j * V (r0 (cs x.v) + j) z.a - …) - …| ≤ …
  · have := H.energy_error B (B.stored _ x.hv).1 (hs.1 ▸ x.ha) (hs.1 ▸ e ▸ z.ha) (hs.1 ▸ hs.2) (B.tol' x).1
      (e ▸ (B.tol' z).1)
    --> this : |∑ i ∈ range (n1 (cs x.v)), V (r0 (cs x.v) + i) x.a * ∑ j ∈ range (n1 (cs x.v)), U (r0 (cs x.v) + i) j * V (r0 (cs x.v) + j) z.a - energy (cs x.v) x.a z.a| ≤ 3 * (yk (cs x.v) x.a * yk (cs x.v) z.a)
    simp only [Idx.eq_iff, left, ← e, true_and, if_true]
    --> ⊢ |((Y (cs x.v) x.a z.a + if x.a = z.a then upper / S else 0) - … - if x.a = z.a then dk (cs x.v) x.a else 0) - …| ≤ 3 * (yk (cs x.v) x.a * yk (cs x.v) z.a)
    rw [abs_le] at *; split_ifs <;> constructor <;> linarith
  --> i : Mem × Fin d
  --> ⊢ ∑ j, map i x * block i j * map j z = if nx (Idx.v i.1) ↑i.2 = x.v then V (ar (Idx.v i.1) ↑i.2 + Idx.a i.1) x.a * ∑ j ∈ range (n1 (cs x.v)), U (ar (Idx.v i.1) ↑i.2 + Idx.a i.1) j * V (r0 (cs x.v) + j) z.a else 0
  simp only [mul_assoc, ← mul_sum]
  --> ⊢ map i x * ∑ i_1, block i i_1 * map i_1 z = …
  rw [map, ite_mul, zero_mul]
  --> ⊢ (if nx (Idx.v i.1) ↑i.2 = x.v then … * ∑ i_1, block i i_1 * map i_1 z else 0) = if nx (Idx.v i.1) ↑i.2 = x.v then V (ar (Idx.v i.1) ↑i.2 + Idx.a i.1) x.a * … else 0
  refine ite_congr rfl (fun k => congrArg _ ?_) fun _ => rfl
  --> k : nx (Idx.v i.1) ↑i.2 = x.v  ⊢ ∑ i_1, block i i_1 * map i_1 z = …
  rw [B.sum_rows x.hv _ (fun r => U (ar i.1.v i.2 + i.1.a) (r - r0 (cs x.v)) * V r z.a)
    fun j => by simp only [map, block, k, ← e]; /-> j : Mem × Fin d  ⊢ ((if x.v = nx (Idx.v j.1) ↑j.2 then U (ar (Idx.v i.1) ↑i.2 + Idx.a i.1) (ar (Idx.v j.1) ↑j.2 + Idx.a j.1 - r0 (cs x.v)) else 0) * if nx (Idx.v j.1) ↑j.2 = x.v then V (ar (Idx.v j.1) ↑j.2 + Idx.a j.1) z.a else 0) = if nx (Idx.v j.1) ↑j.2 = x.v then U (ar (Idx.v i.1) ↑i.2 + Idx.a i.1) (ar (Idx.v j.1) ↑j.2 + Idx.a j.1 - r0 (cs x.v)) * V (ar (Idx.v j.1) ↑j.2 + Idx.a j.1) z.a else 0 -/ grind]
  --> ⊢ ∑ i_1 ∈ range (n1 (cs x.v)), U (ar (Idx.v i.1) ↑i.2 + Idx.a i.1) (r0 (cs x.v) + i_1 - r0 (cs x.v)) * V (r0 (cs x.v) + i_1) z.a = …
  simp only [Nat.add_sub_cancel_left]

theorem not_claim (b : ℝ) (hb : upper < b) : ¬Claim b := by
  obtain ⟨h1, h2, h3, h4⟩ := H.reset
  --> h1 : uv < nq;  h2 : us < d;  h3 : 0 < m uv
  --> h4 : ∀ t < d, U (ar uv us) (ar uv us - r0 (cs (nx uv us))) + bond us t us t ≤ 0
  have : Nonempty (Fin d) := ⟨⟨us, h2⟩⟩
  refine not_claim_of_chain B.hS upper b (upper_bound map left block (Idx.of h1 h3, ⟨us, h2⟩) ?_ ?_
    (((H.block_pos B).add (pos_antisymm fun x y => block x y / 2)).eq fun x y => by ring) (H.left_pos B)) hb
  --> ⊢ Pos fun a b => (if a = b then 1 else 0) - ∑ i, map i a * map i b
  · refine (B.contraction.pull fun x : Mem => (Idx.of x.hv (x.ha.trans_le (B.stored _ x.hv).2) : Out)).eq fun x y => ?_
    --> x y : Mem
    --> ⊢ (if x = y then 1 else 0) - ∑ i, map i x * map i y = (if Idx.of ⋯ ⋯ = Idx.of ⋯ ⋯ then 1 else 0) - ∑ i, map i (Idx.of ⋯ ⋯) * map i (Idx.of ⋯ ⋯)
    simp only [Idx.eq_iff, Idx.of_v, Idx.of_a]; /-> ⊢ (if Idx.v x = Idx.v y ∧ Idx.a x = Idx.a y then 1 else 0) - ∑ i, map i x * map i y = (if Idx.v x = Idx.v y ∧ Idx.a x = Idx.a y then 1 else 0) - … -/ rfl
  --> ⊢ Pos fun t u => -(grow (fun s t p u => bond ↑s ↑t ↑p ↑u) block ((Idx.of h1 h3, ⟨us, h2⟩), t) ((Idx.of h1 h3, ⟨us, h2⟩), u) + grow (fun s t p u => bond ↑s ↑t ↑p ↑u) block ((Idx.of h1 h3, ⟨us, h2⟩), t) ((Idx.of h1 h3, ⟨us, h2⟩), u))
  · refine (pos_diag _ fun t : Fin d => neg_nonneg.2 (add_nonpos (h4 t t.2) (h4 t t.2))).eq fun t u => ?_
    --> t u : Fin d
    --> ⊢ … = if t = u then -(U (ar uv us) (ar uv us - r0 (cs (nx uv us))) + bond us (↑t) us ↑t + (U (ar uv us) (ar uv us - r0 (cs (nx uv us))) + bond us (↑t) us ↑t)) else 0
    by_cases k : t = u
    --> k : t = u
    · simp [grow, block, k]
    --> k : ¬t = u
    · simp [grow, k, @bond_zero us t us u (by omega)]

end Upper

end
end RG

theorem main : Facts → Claim (-1.2733213052688928145410230032381) ∧ ¬Claim (-1.2733213052688928145410229989799) := by
  rintro ⟨b1, b2, b3, b4, b5, b6, b7, b8, b9, u1, u2, u3, u4, u5, u6, u7, u8, u9,
    l1, l2, l3, l4, l5, l6, l7, l8, l9, l10, l11, l12, -⟩
  --> b1 : 0 < Numerics.S
  --> b2 : ∀ v < Numerics.nq, ∀ s < Numerics.d, Numerics.nx v s < Numerics.nq ∧ Numerics.pv v s < Numerics.nq ∧ Numerics.pv (Numerics.nx v s) s = v ∧ Numerics.nx (Numerics.pv v s) s = v ∧ Numerics.ar v s + Numerics.m v ≤ Numerics.rows
  --> b3 : ∀ v < Numerics.nq, ∀ s < Numerics.d, ∀ t < Numerics.d, ∀ p < Numerics.d, ∀ u < Numerics.d, s + t ≠ p + u ∨ Numerics.nx (Numerics.nx v s) t = Numerics.nx (Numerics.nx v p) u
  --> b4 : ∀ v < Numerics.nq, Numerics.cs v < Numerics.nc ∧ Numerics.m v ≤ Numerics.kc (Numerics.cs v)
  --> b5 : ∀ c < Numerics.nc, Numerics.r0 c + Numerics.n1 c ≤ Numerics.rows ∧ Numerics.n1 c ≤ 1000000 ∧ Numerics.kc c ≤ 1000000
  --> b6 : ∀ v < Numerics.nq, ∀ r < Numerics.rows, (∑ s ∈ range Numerics.d, if Numerics.ar (Numerics.pv v s) s ≤ r ∧ r < Numerics.ar (Numerics.pv v s) s + Numerics.m (Numerics.pv v s) then 1 else 0) = if Numerics.r0 (Numerics.cs v) ≤ r ∧ r < Numerics.r0 (Numerics.cs v) + Numerics.n1 (Numerics.cs v) then 1 else 0
  --> b7 : ∀ c < Numerics.nc, ∀ k < Numerics.kc c, Numerics.u52 ≤ Numerics.yk c k ∧ 0 < Numerics.dk c k
  --> b8 : ∀ q < Numerics.nq, (∑ v ∈ range Numerics.nq, ∑ k ∈ range (Numerics.kc (Numerics.cs v)), if v = q then Numerics.yk (Numerics.cs v) k ^ 2 / Numerics.dk (Numerics.cs v) k else 0) ≤ 1
  --> b9 : (∀ c < Numerics.nc / 2, ∀ b < 2, Numerics.psd (Numerics.kc (2 * c + b)) fun k l => (if k = l then 1 - Numerics.dk (2 * c + b) k else 0) - Numerics.overlap (2 * c + b) k l) ∧ Numerics.nc % 2 = 0
  --> u3 : ∀ t < Numerics.d, ∀ u < Numerics.d, ∑ s ∈ range Numerics.d, ∑ p ∈ range Numerics.d, |Numerics.bond s t p u| ≤ 1
  --> u4 : ∀ q < Numerics.nq, (2 * ∑ v ∈ range Numerics.nq, ∑ a ∈ range (Numerics.m v), ∑ t ∈ range Numerics.d, if Numerics.nx v t = q then Numerics.yk (Numerics.cs v) a ^ 2 / (↑Numerics.d * Numerics.dk (Numerics.cs v) a) else 0) ≤ 1
  --> u5 : ∀ q < Numerics.nq, (3 * ∑ v ∈ range Numerics.nq, ∑ a ∈ range (Numerics.m v), if v = q then Numerics.yk (Numerics.cs v) a ^ 2 / Numerics.dk (Numerics.cs v) a else 0) ≤ 1
  --> u6 : ∀ v < Numerics.nq, Numerics.m v = Numerics.mc (Numerics.cs v) ∧ Numerics.m v ≤ Numerics.kmax
  --> u8 : ∀ c < Numerics.nc / 2, ∀ b < 2, Numerics.psd (Numerics.mc (2 * c + b)) fun k l => (Numerics.Y (2 * c + b) k l + if k = l then Numerics.upper / Numerics.S - Numerics.dk (2 * c + b) k else 0) - Numerics.energy (2 * c + b) k l
  --> u9 : Numerics.uv < Numerics.nq ∧ Numerics.us < Numerics.d ∧ 0 < Numerics.m Numerics.uv ∧ ∀ t < Numerics.d, Numerics.U (Numerics.ar Numerics.uv Numerics.us) (Numerics.ar Numerics.uv Numerics.us - Numerics.r0 (Numerics.cs (Numerics.nx Numerics.uv Numerics.us))) + Numerics.bond Numerics.us t Numerics.us t ≤ 0
  --> l1 : ∀ w < Numerics.nq, ∀ k < Numerics.kc (Numerics.cs w), Numerics.tv w k < Numerics.nq ∧ Numerics.ta w k < Numerics.m (Numerics.tv w k) ∧ k < Numerics.kmax
  --> l2 : ∀ w < Numerics.nq, ∀ k < Numerics.kc (Numerics.cs w), ∀ v < Numerics.nq, ∀ l < Numerics.kc (Numerics.cs v), Numerics.ta w k ≠ Numerics.ta v l ∨ Numerics.tv w k ≠ Numerics.tv v l ∨ Numerics.kr w k ≠ Numerics.kr v l ∨ w = v ∧ k = l
  --> l3 : ∀ j < 2, Numerics.home j < Numerics.nq ∧ 0 < Numerics.m (Numerics.home j) ∧ ∀ t < Numerics.d, ∀ u < Numerics.d, t = u ∨ Numerics.nx (Numerics.home j) t ≠ Numerics.nx (Numerics.home j) u
  --> l4 : ∀ t < Numerics.d, Numerics.X (Numerics.ar (Numerics.home 0) t) (Numerics.ar (Numerics.home 0) t) + Numerics.X (Numerics.ar (Numerics.home 1) t) (Numerics.ar (Numerics.home 1) t) ≤ 0
  --> l7 : ∀ z < Numerics.nz, Numerics.u52 ≤ Numerics.yz z ∧ 0 < Numerics.dz z ∧ (∑ i ∈ range (Numerics.zk z (Numerics.zt z)), |Numerics.V (Numerics.zr z) i|) * Numerics.u52 ≤ Numerics.yz z
  --> l8 : ∀ q < Numerics.nq, (4 * ∑ v ∈ range Numerics.nq, ∑ a ∈ range (Numerics.m v), ∑ s ∈ range Numerics.d, ∑ t ∈ range Numerics.d, if Numerics.nx (Numerics.nx v s) t = q then Numerics.yz (Numerics.zof v a s t) ^ 2 / Numerics.dz (Numerics.zof v a s t) else 0) ≤ 1
  --> l9 : ∀ z < Numerics.nz, ∀ t < Numerics.d, t < Numerics.zt z ∨ ∀ k < Numerics.zk z t, Numerics.kn (Numerics.zo z t + k) = Numerics.zk z (Numerics.zt z) ∧ |Numerics.T z t k - Numerics.comb (Numerics.Ts z t k 0) (Numerics.Ts z t k 1) (Numerics.Ts z t k 2) (Numerics.Ksum (Numerics.zo z t + k) + Numerics.Vsum z) (Numerics.zk z (Numerics.zt z))| ≤ Numerics.yz z * Numerics.u52
  --> l10 : ∀ q < Numerics.nq, ∀ s < Numerics.d, ∀ t < Numerics.d, ∀ p < Numerics.d, ∀ u < Numerics.d, |(Numerics.bond s t p u + if s = p ∧ t = u then Numerics.tau s - Numerics.tau t - Numerics.lower / Numerics.S else 0) - Numerics.local (Numerics.spin q s) (Numerics.spin q t) (Numerics.spin q p) (Numerics.spin q u)| ≤ Numerics.u52 * Numerics.u52
  --> l12 : ∀ c < Numerics.nc / 2, ∀ b < 2, Numerics.psd (Numerics.n2 (2 * c + b)) fun i j => Numerics.P (2 * c + b) i j
  have B : RG.Base := ⟨b1, b2, b3, b4, b5, b6, b7, b8, b9⟩
  exact ⟨RG.Lower.claim ⟨l1, l2, l3, l4, l5, l6, l7, l8, l9, l10, l11, l12⟩ B _ (by norm_num [Numerics.lower]),
    RG.Upper.not_claim ⟨u1, u2, u3, u4, u5, u6, u7, u8, u9⟩ B _ (by norm_num [Numerics.upper])⟩
```
